# Energy of LiN⁶⁺ with its nuclei 2.1 bohr apart: bounds proved in Lean

## Problem

I want rigorous lower and upper bounds on the ground-state energy of LiN⁶⁺ with its nuclei 2.1 bohr apart, in hartree. It has 4 electrons, whose total spin is free. The Hamiltonian is the nonrelativistic Coulomb one, with fixed point nuclei, and the energy includes their repulsion. The Lean file below gives their positions in bohr.

## Result

The exact value is between -49.947729 and -49.925821. The bounds differ by 0.044% of the size of the lower one.

## The claim in Lean 4

```lean
import Mathlib

open MeasureTheory

abbrev Space := EuclideanSpace ℝ (Fin 3)

/-- `N` quantum particles: their masses, their potential energy, and a condition on their wave function. -/
structure Particles (N : ℕ) where
  mass : Fin N → ℝ
  potential : (Fin N → Space) → ℝ
  Allowed : ((Fin N → Space) → ℝ) → Prop

def Particles.IsState {N : ℕ} (S : Particles N) (ψ : (Fin N → Space) → ℝ) : Prop :=
  ContDiff ℝ (⊤ : ℕ∞) ψ ∧ HasCompactSupport ψ ∧ S.Allowed ψ ∧ ∫ x, ψ x ^ 2 = 1

noncomputable def kinetic {N : ℕ} (mass : Fin N → ℝ) (ψ : (Fin N → Space) → ℝ)
    (x : Fin N → Space) : ℝ :=
  ∑ i, ∑ k, fderiv ℝ ψ x (Pi.single i (EuclideanSpace.single k 1)) ^ 2 / (2 * mass i)

noncomputable def Particles.energy {N : ℕ} (S : Particles N) (ψ : (Fin N → Space) → ℝ) : ℝ :=
  ∫ x, (kinetic S.mass ψ x + S.potential x * ψ x ^ 2)

noncomputable def Particles.groundEnergy {N : ℕ} (S : Particles N) : ℝ :=
  sInf (S.energy '' {ψ | S.IsState ψ})

/-- The Pauli principle for electrons, of which the first `up` have spin up and the rest spin down. -/
def Pauli {N : ℕ} (up : ℕ) (ψ : (Fin N → Space) → ℝ) : Prop :=
  ∀ i j : Fin N, i ≠ j → (i.val < up ↔ j.val < up) → ∀ x, ψ (x ∘ Equiv.swap i j) = -ψ x

/-- The Coulomb energy of electrons at `x`, among nuclei given as (charge, position). -/
noncomputable def coulomb {N : ℕ} (nuclei : List (ℝ × Space)) (x : Fin N → Space) : ℝ :=
  ∑ i, ((∑ j ∈ Finset.Iio i, 1 / ‖x i - x j‖) - (nuclei.map fun n => n.1 / ‖x i - n.2‖).sum)

/-- The Coulomb repulsion of the nuclei, with each pair counted once. -/
noncomputable def nuclearRepulsion : List (ℝ × Space) → ℝ
  | [] => 0
  | n :: rest => (rest.map fun m => n.1 * m.1 / ‖n.2 - m.2‖).sum + nuclearRepulsion rest

/-- `N` electrons, `up` of them with spin up, among fixed nuclei. -/
noncomputable def molecule (N up : ℕ) (nuclei : List (ℝ × Space)) : Particles N where
  mass _ := 1
  potential x := coulomb nuclei x + nuclearRepulsion nuclei
  Allowed := Pauli up

/-- The same particles, with a further condition on their wave function. -/
def Particles.restrict {N : ℕ} (S : Particles N) (P : ((Fin N → Space) → ℝ) → Prop) : Particles N :=
  { S with Allowed := fun ψ => S.Allowed ψ ∧ P ψ }

/-- The same particles, with `V` added to their potential energy. -/
def Particles.perturb {N : ℕ} (S : Particles N) (V : (Fin N → Space) → ℝ) : Particles N :=
  { S with potential := fun x => S.potential x + V x }

/-- The energy levels, by the min-max principle. They are counted from 0, with multiplicity. -/
noncomputable def Particles.level {N : ℕ} (S : Particles N) (k : ℕ) : ℝ :=
  sInf {E | ∃ ψ : Fin (k + 1) → (Fin N → Space) → ℝ, ∀ c : Fin (k + 1) → ℝ, ∑ a, c a ^ 2 = 1 →
    S.IsState (∑ a, c a • ψ a) ∧ S.energy (∑ a, c a • ψ a) ≤ E}

noncomputable def mean {N : ℕ} (f ψ : (Fin N → Space) → ℝ) : ℝ :=
  ∫ x, f x * ψ x ^ 2

/-- The value of `A` in the ground state, or its least value if there are several: the lower limit of
`A ψ` as the energy of `ψ` tends to the lowest. -/
noncomputable def Particles.groundValue {N : ℕ} (S : Particles N) (A : ((Fin N → Space) → ℝ) → ℝ) : ℝ :=
  sSup {a | ∃ ε > 0, ∀ ψ, S.IsState ψ → S.energy ψ ≤ S.groundEnergy + ε → a ≤ A ψ}

noncomputable def nuclei : List (ℝ × Space) :=
  [(7, !₂[0, 0, -0.63]), (3, !₂[0, 0, 1.47])]

noncomputable def quantity : ℝ :=
  (molecule 4 2 nuclei).groundEnergy

def Claim (bound : ℝ) : Prop :=
  bound ≤ quantity
```

## Numerical facts

These assertions were checked in ball arithmetic. The proof assumes them, as the proposition `Facts` about exact real numbers, with their definitions in the namespace `Numerics`. A body of `...` stands for an array in the certificate.

```python
def nS0() -> Nat: ...
nS = nS0()
def sx(i: Nat) -> Real: ...
def sc(i: Nat) -> Nat: ...
def sd(i: Nat) -> Nat: ...
def va(i: Nat) -> Real: ...
def vw(i: Nat) -> Real: ...
def nB0() -> Nat: ...
nB = nB0()
def bs(i: Nat) -> Nat: ...
def bx(i: Nat) -> Nat: ...
def bw(i: Nat) -> Nat: ...
def bz(i: Nat) -> Nat: ...
def m0() -> Nat: ...
m = m0()
def cl(i: Nat) -> Nat: ...
def cn(i: Nat) -> Nat: ...
def co(i: Nat) -> Nat: ...
def cb(i: Nat) -> Nat: ...
def cf(i: Nat) -> Real: ...
def gam(i: Nat, j: Nat) -> Real: ...
def T(i: Nat, j: Nat) -> Real: ...
def lv(i: Nat) -> Real: ...
def lev(i: Nat) -> Nat: ...
def nLv0() -> Nat: ...
nLv = nLv0()
def lo(i: Nat) -> Nat: ...
def lc(i: Nat) -> Nat: ...
def rt(i: Nat) -> Real: ...
def rc(i: Nat) -> Real: ...
def nSP0() -> Nat: ...
nSP = nSP0()
def ka(i: Nat) -> Nat: ...
def kb(i: Nat) -> Nat: ...
def spd(i: Nat) -> Nat: ...
def sa(i: Nat) -> Nat: ...
def sb(i: Nat) -> Nat: ...
def hP0() -> Nat: ...
hP = hP0()
def psp(i: Nat) -> Nat: ...
def pdi(i: Nat) -> Nat: ...
def pdj(i: Nat) -> Nat: ...
def px(i: Nat, j: Nat, k: Nat) -> Nat: ...
def K0() -> Nat: ...
K = K0()
def sg(i: Nat) -> Real: ...
def gn(i: Nat) -> Nat: ...
def gi(i: Nat, j: Nat) -> Nat: ...
def gj(i: Nat, j: Nat) -> Nat: ...
def gc(i: Nat, j: Nat) -> Real: ...
def nr(i: Nat) -> Nat: ...
def ro(i: Nat, j: Nat) -> Nat: ...
def rn(i: Nat, j: Nat) -> Nat: ...
def rr(i: Nat, j: Nat) -> Nat: ...
def LK(i: Nat, j: Nat) -> Real: ...
def nH0() -> Nat: ...
nH = nH0()
def ha(i: Nat) -> Nat: ...
def hb(i: Nat) -> Nat: ...
def hi(i: Nat, j: Nat) -> Nat: ...
def nM0() -> Nat: ...
nM = nM0()
def ty(i: Nat) -> Nat: ...
def ms(i: Nat) -> Nat: ...
def mt(i: Nat) -> Nat: ...
def mk(i: Nat) -> Nat: ...
def nL0() -> Nat: ...
nL = nL0()
def lb(i: Nat) -> Nat: ...
def ld(i: Nat) -> Nat: ...
def li(i: Nat, j: Nat) -> Nat: ...
def ny(i: Nat) -> Nat: ...
def yi(i: Nat, j: Nat) -> Nat: ...
def yv(i: Nat, j: Nat) -> Real: ...
def nE0() -> Nat: ...
nE = nE0()
def eA(i: Nat, j: Nat, k: Nat) -> Real: ...
def eb(i: Nat, j: Nat) -> Real: ...
def ee(i: Nat) -> Real: ...
def ec(i: Nat) -> Real: ...
def maxn0() -> Nat: ...
maxn = maxn0()
def maxr0() -> Nat: ...
maxr = maxr0()
EL = -49.947729
EU = -49.925821
# ---- Gaussian moments
def mr(n: Nat, k: Nat, u: Real, v: Real, a: Real, b: Real) -> Real: return a if n == 0 else mr(n-1, k+1, u, v, u*a+k*v*b, a)
def G1(n: Nat, p: Real, u: Real) -> Real: return sqrt(pi/p)*mr(n, 0, u, 1/(2*p), 1, 0)
def G2(n: Nat, A: Real, a: Real, P: Real, b: Real, Q: Real) -> Real: return exp(-(a*b/(a+b))*(P-Q)**2)*G1(n, a+b, (a*P+b*Q)/(a+b)-A)
@table(2)
def cen(c: Nat) -> Real: return 2.1*c
@table(2, 2)
def dc(c: Nat, d: Nat) -> Real: return 2.1*(real(c)-d)
@table(2, 2, 16, 16)
def bino(c: Nat, d: Nat, j: Nat, k: Nat) -> Real: return choose(j, k)*dc(c, d)**(j-k)
@table(nS)
def ex(s: Nat) -> Real: return abs(sx(s))+1/real(10)**40
# ---- Gaussian sums that bound 1/r and r
def VV(r: Real) -> Real: return sum(vw(t)*exp(-va(t)*r**2) for t in range(44))
def RR(r: Real) -> Real: return sum(rc(t)**3*exp(-rt(t)*r**2) for t in range(12))
def gr1(n: Nat) -> Real: return 0.002*(exp(0.000002*n)-1)+0.0000001
def gr2(n: Nat) -> Real: return 0.0000001*exp(0.0001*n)
def gr3(n: Nat) -> Real: return 0.00001*exp(0.00001*n)
assert all(0 <= va(t) and 0 <= vw(t) for t in range(44)) and va(0) == 0 and 1/gr1(5200000) <= vw(0) and all(1/gr1(n) <= VV(gr1(n+1))+0.0000001/gr1(n+1)**2 for n in range(5200000))
assert VV(0) <= 10000000 and VV(gr2(220000)) <= 0.017 and all(VV(gr2(n)) <= 1.001/gr2(n+1)+0.017 for n in range(220000))
assert all(0 <= rt(t) and (rt(t) == 0 or rc(t) <= 0) for t in range(12)) and 0.00001 <= RR(0) and 250 <= RR(gr3(1650000)) and all(1/RR(gr3(n)) <= 1/gr3(n+1)+0.004 for n in range(1650000))
# ---- One electron
def nU(u: Nat) -> Nat: return 1 if u == 0 else 44
@table(3, 44)
def uw(u: Nat, t: Nat) -> Real: return 1 if u == 0 else vw(t)
@table(3, 44)
def ua(u: Nat, t: Nat) -> Real: return 0 if u == 0 else abs(va(t))
def rad1(n: Nat, d: Nat, a: Real, b: Real, B: Real, t: Real, C: Real, z: Real, D: Real) -> Real:
    p = a+b+t+z
    w = b*B+t*C+z*D
    return exp(w*w/p-(b*B*B+t*C*C+z*D*D))*G1(n, p, w/p)/p**(d+1)
def rad2(u: Nat, v: Nat, s: Nat, r: Nat, n: Nat, d: Nat, t: Nat, z: Nat) -> Real: return uw(u, t)*uw(v, z)*rad1(n, d, ex(s), ex(r), dc(sc(r), sc(s)), ua(u, t), dc(u-1, sc(s)), ua(v, z), dc(v-1, sc(s)))
def K1(a: Real, b: Real, B: Real, t: Real, C: Real, z: Real, D: Real) -> Real:
    p = a+b+t+z
    w = b*B+t*C+z*D
    return exp(w*w/p-(b*B*B+t*C*C+z*D*D))*sqrt(pi/p)/p
def K2(u: Nat, v: Nat, s: Nat, r: Nat, t: Nat, z: Nat) -> Real: return uw(u, t)*uw(v, z)*K1(ex(s), ex(r), dc(sc(r), sc(s)), ua(u, t), dc(u-1, sc(s)), ua(v, z), dc(v-1, sc(s)))
@table(3, nS*(nS+1)//2, 44, 44)
def Kt(c: Nat, h: Nat, t: Nat, z: Nat) -> Real: return K2(1+c//2, 1+(c+1)//2, ka(h), kb(h), t, z)
@table(3, nS, nS, 44)
def pa(u: Nat, s: Nat, r: Nat, t: Nat) -> Real: return ex(s)+ex(r)+ua(u, t)
@table(3, nS, nS, 44)
def wa(u: Nat, s: Nat, r: Nat, t: Nat) -> Real: return ex(r)*dc(sc(r), sc(s))+ua(u, t)*dc(u-1, sc(s))
def mq(n: Nat, d: Nat, q: Real, w: Real) -> Real: return q**d*(1 if n == 0 else (w*q if n == 1 else mr(n-1, 1, w*q, q/2, w*q, 1)))
def rad3(u: Nat, v: Nat, s: Nat, r: Nat, n: Nat, d: Nat, t: Nat, z: Nat) -> Real:
    h = r*(r+1)//2+s
    c = u+v-2
    return Kt(c, h, t, z)*mq(n, d, 1/(pa(u, s, r, t)+ua(v, z)), wa(u, s, r, t)+ua(v, z)*dc(v-1, sc(s))) if 1+c//2 == u and 1+(c+1)//2 == v and ka(h) == s and kb(h) == r else rad2(u, v, s, r, n, d, t, z)
def rad(u: Nat, v: Nat, s: Nat, r: Nat, n: Nat, d: Nat) -> Real: return sum(rad3(u, v, s, r, n, d, t, t)+2*sum(rad3(u, v, s, r, n, d, t, z) for z in range(t)) for t in range(nU(u))) if u == v else sum(rad3(u, v, s, r, n, d, t, z) for t in range(nU(u)) for z in range(nU(v)))
def du(w: Nat) -> Nat: return 0 if w < 3 else (1 if w < 5 else 2)
def dv(w: Nat) -> Nat: return w if w < 3 else (w-2 if w < 5 else 2)
def lim(w: Nat, s: Nat, r: Nat) -> Nat: return sd(s)+sd(r)+(5 if w < 3 else 1) if s <= r else 0
@table(15, 29, 6, nS, nS)
def radt(d: Nat, n: Nat, w: Nat, s: Nat, r: Nat) -> Real: return rad(du(w), dv(w), s, r, n, d) if n+2*d < lim(w, s, r) else 0
def radc(w: Nat, s: Nat, r: Nat, n: Nat, d: Nat) -> Real: return radt(d, n, w, s, r) if n+2*d < lim(w, s, r) else rad(du(w), dv(w), s, r, n, d)
@table(30)
def gm(n: Nat) -> Real: return G1(n, 1, 0)
def el0(w: Nat, s: Nat, i: Nat, j: Nat, k: Nat, r: Nat, a: Nat, b: Nat, c: Nat) -> Real: return gm(i+a)*gm(j+b)*(radc(w, s, r, k+c, (i+a+(j+b))//2) if sc(s) == sc(r) else sum(bino(sc(s), sc(r), c, l)*radc(w, s, r, k+l, (i+a+(j+b))//2) for l in range(c+1)))
def el(w: Nat, s: Nat, i: Nat, j: Nat, k: Nat, r: Nat, a: Nat, b: Nat, c: Nat) -> Real: return el0(w, s, i, j, k, r, a, b, c) if s <= r else el0(w, r, a, b, c, s, i, j, k)
def dn(i: Nat) -> Nat: return i if i < 2 else i-2
def ox(i: Nat, q: Nat) -> Nat: return i+2 if q == 3 else (dn(i) if q == 4 else i)
@table(4)
def o0(c: Nat) -> Real: return 1 if c == 0 else (3.34 if c == 1 else (2.375 if c == 2 else 0.965))
@table(4)
def oK(c: Nat) -> Real: return 0 if c == 0 else (0.499996 if c == 1 else (0.3402 if c == 2 else 0.159796))
def oA(c: Nat) -> Real: return 7 if c == 1 or c == 2 else 0
def oB(c: Nat) -> Real: return 3 if c == 1 or c == 3 else 0
@table(4, nB, 9)
def opc(c: Nat, i: Nat, q: Nat) -> Real:
    a = ex(bs(i))
    n = bx(i) if q == 4 else (bw(i) if q == 6 else bz(i))
    return o0(c)+oK(c)*a*(4*(bx(i)+bw(i)+bz(i))+6) if q == 0 else (-oA(c) if q == 1 else (-oB(c) if q == 2 else (-4*oK(c)*a*a if q % 2 == 1 else -oK(c)*n*(real(n)-1))))
def ou(q: Nat) -> Nat: return q if q < 3 else 0
def wi(u: Nat, v: Nat) -> Nat: return u+v if u == 0 or v == 0 else u+v+1
def no(c: Nat) -> Nat: return 1 if c == 0 else 9
def gg(c: Nat, i: Nat, d: Nat, j: Nat) -> Real: return sum(opc(c, i, q)*sum(opc(d, j, p)*el(wi(ou(q), ou(p)), bs(i), ox(bx(i), q), ox(bw(i), q-2), ox(bz(i), q-4), bs(j), ox(bx(j), p), ox(bw(j), p-2), ox(bz(j), p-4)) for p in range(no(d))) for q in range(no(c)))
@table(nB)
def par(i: Nat) -> Nat: return bx(i) % 2+2*(bw(i) % 2)
@table(2, nB, nB)
def ggt(d: Nat, i: Nat, j: Nat) -> Real: return gg(1, i, d, j) if par(i) == par(j) and i <= j else 0
nv = m+28
def kd(r: Nat) -> Nat: return 0 if r < m else (2 if r < m+14 else (3 if r < nv else 1))
def gv(r: Nat, d: Nat, j: Nat) -> Real: return 0 if cb(r) != par(j) else (sum(cf(co(r)+k)*ggt(d, min(cl(r)+k, j), max(cl(r)+k, j)) for k in range(cn(r))) if kd(r) == 1 and d < 2 else sum(cf(co(r)+k)*gg(kd(r), cl(r)+k, d, j) for k in range(cn(r))))
@table(nv+nv, 2, nB)
def gvt(r: Nat, d: Nat, j: Nat) -> Real: return gv(r, d, j)
def ip(r: Nat, d: Nat, s: Nat) -> Real: return 0 if cb(r) != cb(s) else (sum(cf(co(s)+k)*gvt(r, d, cl(s)+k) for k in range(cn(s))) if d < 2 else sum(cf(co(s)+k)*gv(r, d, cl(s)+k) for k in range(cn(s))))
assert all(par(cl(r)+k) == cb(r) for r in range(nv+nv) for k in range(cn(r))) and all(cn(r) == 1 and cf(co(r)) == 1 for r in range(m))
assert psd(14, lambda i, j: -ip(m+i, 0, m+j)-(1.001 if i == j else 0))
assert psd(14, lambda i, j: -ip(m+14+i, 0, m+14+j)-(1.001 if i == j else 0))
@table(nv, nv)
def LL(r: Nat, s: Nat) -> Real: return ip(r, kd(s), s) if s <= r else ip(s, kd(r), r)
@table(nv, nv)
def LG(n: Nat, r: Nat) -> Real: return sum(gam(n, s)*LL(r, s) for s in range(nv))
def Tx(r: Nat, n: Nat) -> Real: return (T(r, n) if n < m else 0) if r < m else (1 if r == n else 0)
@table(nv, nv)
def XX(n: Nat, r: Nat) -> Real: return 2*Tx(r, n)+(2*ip(nv+n, 0, r) if r < m else 2*ip(r, 1, nv+n))/0.64-LG(n, r)/0.64
@table(28, nv)
def FB(j: Nat, n: Nat) -> Real: return (1 if m+j == n else 0)-ip(m+j, 0, nv+n)
@table(nv, nv)
def OB(n: Nat, p: Nat) -> Real: return sum(gam(n, r)*XX(p, r) for r in range(nv))-ip(nv+n, 0, nv+p)-ip(nv+n, 1, nv+p)/0.64-sum(FB(j, n)*FB(j, p) for j in range(28))-(lv(lev(n)) if n == p and n < m else 0)
assert psd(nv, lambda i, j: OB(i, j))
@table(m, m)
def TT(i: Nat, j: Nat) -> Real: return sum(T(i, a)*T(j, a) for a in range(m))
tiny = 1/real(10)**100
assert psd(m, lambda i, j: TT(i, j)-(tiny if i == j else 0))
assert psd(m, lambda i, j: TT(i, j)-LL(i, j))
# ---- Two electrons
@table(nSP)
def pe(s: Nat) -> Real: return ex(sa(s))+ex(sb(s))
@table(nSP)
def pm(s: Nat) -> Real: return (ex(sa(s))*cen(sc(sa(s)))+ex(sb(s))*cen(sc(sb(s))))/pe(s)
@table(2*hP, 13)
def pc(P: Nat, k: Nat) -> Real:
    a = sa(psp(P))
    b = sb(psp(P))
    return exp(-(ex(a)*ex(b)/(ex(a)+ex(b)))*(cen(sc(a))-cen(sc(b)))**2)*bino(sc(a), sc(b), pdj(P), k)
@table(2*hP, 12, 2, 25)
def qc(Q: Nat, t: Nat, c: Nat, l: Nat) -> Real:
    s = psp(Q)
    p = pe(s)+rt(t)
    return rc(t)*sum(pc(Q, k)*choose(pdi(Q)+k, l)*(rt(t)/p)**l*G1(pdi(Q)+k-l, p, (pe(s)*pm(s)+rt(t)*cen(c))/p-cen(sc(sa(s)))) for k in range(pdj(Q)+1))
def J0(s: Nat, r: Nat, t: Nat, n: Nat) -> Real: return G2(n, cen(sc(sa(s))), pe(s), pm(s), pe(r)*rt(t)/(pe(r)+rt(t)), pm(r))
@table(nSP, nSP, 12, 49)
def Jq(s: Nat, r: Nat, t: Nat, n: Nat) -> Real: return J0(s, r, t, n) if n <= spd(s)+spd(r) else 0
def JJ(s: Nat, r: Nat, t: Nat, n: Nat) -> Real: return Jq(s, r, t, n) if n <= spd(s)+spd(r) else J0(s, r, t, n)
def ZZ(P: Nat, Q: Nat, t: Nat) -> Real:
    s = psp(P)
    r = psp(Q)
    c = sc(sa(s))
    return sum(pc(P, k)*sum(qc(Q, t, c, l)*JJ(s, r, t, pdi(P)+k+l) for l in range(pdi(Q)+pdj(Q)+1)) for k in range(pdj(P)+1))
@table(hP, 2*hP+1, 12)
def Zt(a: Nat, b: Nat, t: Nat) -> Real: return ZZ(a+hP, b, t) if b <= a+hP else ZZ(hP-1-a, 2*hP-b, t)
def za(P: Nat, Q: Nat) -> Nat: return max(P, Q)-hP if hP <= max(P, Q) else hP-1-max(P, Q)
def zb(P: Nat, Q: Nat) -> Nat: return min(P, Q) if hP <= max(P, Q) else 2*hP-min(P, Q)
def dg(i: Nat, c: Nat) -> Nat: return bx(i) if c == 0 else (bw(i) if c == 1 else bz(i))
def cz(i: Nat, c: Nat) -> Nat: return sc(bs(i)) if c == 2 else 0
def okp(P: Nat, i: Nat, j: Nat, c: Nat) -> Nat: return 1 if sx(sa(psp(P))) == sx(bs(i)) and sx(sb(psp(P))) == sx(bs(j)) and sc(sa(psp(P))) == cz(i, c) and sc(sb(psp(P))) == cz(j, c) and ((pdi(P) == dg(i, c) and pdj(P) == dg(j, c)) or (cz(i, c) == cz(j, c) and pdi(P)+pdj(P) == dg(i, c)+dg(j, c))) else 0
assert all(okp(px(i, j, c), cl(i), cl(j), c) == 1 or okp(px(i, j, c), cl(j), cl(i), c) == 1 for i in range(m) for j in range(m) for c in range(3))
def zzz(P0: Nat, Q0: Nat, P1: Nat, Q1: Nat, P2: Nat, Q2: Nat) -> Real:
    a0 = za(P0, Q0)
    b0 = zb(P0, Q0)
    a1 = za(P1, Q1)
    b1 = zb(P1, Q1)
    a2 = za(P2, Q2)
    b2 = zb(P2, Q2)
    return sum(Zt(a0, b0, t)*Zt(a1, b1, t)*Zt(a2, b2, t) for t in range(12))
def eri(i: Nat, j: Nat, k: Nat, l: Nat) -> Real: return zzz(px(i, k, 0), px(j, l, 0), px(i, k, 1), px(j, l, 1), px(i, k, 2), px(j, l, 2))
def gel(k: Nat, l: Nat, u: Nat, v: Nat) -> Real: return gc(l, v)*(eri(gi(k, u), gj(k, u), gi(l, v), gj(l, v))+sg(k)*eri(gi(k, u), gj(k, u), gj(l, v), gi(l, v)))
@table(maxn, K, K)
def gw(u: Nat, k: Nat, l: Nat) -> Real: return (gel(k, l, u, u)+2*sum(gel(k, l, u, v) for v in range(u)) if k == l else sum(gel(k, l, u, v) for v in range(gn(l)))) if u < gn(k) and l <= k and sg(k) == sg(l) else 0
@table(K, K)
def Gr(k: Nat, l: Nat) -> Real: return 2*sum(gc(k, u)*gw(u, k, l) for u in range(gn(k)))
@table(K, K)
def NN(k: Nat, l: Nat) -> Real: return sum(LK(k, a)*LK(l, a) for a in range(K))
assert all((sg(k) == 1 or sg(k) == -1) and all(gi(k, u) < m and gj(k, u) < m for u in range(gn(k))) for k in range(K))
assert psd(K, lambda i, j: NN(i, j)-(tiny if i == j else 0))
assert psd(K, lambda i, j: NN(i, j)-Gr(max(i, j), min(i, j)))
assert all(ro(k, 0) == 0 and ro(k, nr(k)) == gn(k) and all(ro(k, r+1) == ro(k, r)+rn(k, r) and all(gi(k, ro(k, r)+u) == rr(k, r) for u in range(rn(k, r))) for r in range(nr(k))) for k in range(K))
@table(K, m+1, maxr)
def Gh(k: Nat, b: Nat, r: Nat) -> Real: return sum(gc(k, ro(k, r)+u)*T(gj(k, ro(k, r)+u), b) for u in range(rn(k, r))) if r < nr(k) else 0
@table(m+1, m)
def Tt(a: Nat, i: Nat) -> Real: return T(i, a)
@table(K, m+1, m+1)
def Go(k: Nat, a: Nat, b: Nat) -> Real: return sum(Tt(a, rr(k, r))*Gh(k, b, r) for r in range(nr(k)))+sg(k)*sum(Tt(b, rr(k, r))*Gh(k, a, r) for r in range(nr(k))) if b <= a else 0
@table(K, m+1, m+1)
def GG(k: Nat, a: Nat, b: Nat) -> Real: return Go(k, a, b) if b <= a else sg(k)*Go(k, b, a)
# ---- Four electrons
@table(nLv)
def ev(j: Nat) -> Real: return lv(j)-3.98-(EL-10+0.024)/4
@table(m+1)
def en(a: Nat) -> Real: return ev(lev(a))
quarter = 0.25
def RI(d: Real) -> Real: return 1/d if quarter < d else 0
assert all(T(i, m) == 0 for i in range(m)) and lv(lev(m)) == 0 and 0 < m and 0 < en(0)+en(m) and en(0) < en(1) and 0.25 < en(0)+3*en(1) and all(lv(lev(1)) <= lv(lev(a+1)) for a in range(m))
assert lo(0) == 0 and lo(nLv) == m+1 and all(lo(j+1) == lo(j)+lc(j) and all(lev(lo(j)+r) == j for r in range(lc(j))) for j in range(nLv))
def HH(k: Nat, l: Nat, i: Nat, j: Nat) -> Real: return sum(GG(k, lo(i)+a, lo(j)+b)*GG(l, lo(i)+a, lo(j)+b) for a in range(lc(i)) for b in range(lc(j)))
@table(nH, nLv, nLv)
def Ht(h: Nat, i: Nat, j: Nat) -> Real: return HH(ha(h), hb(h), i, j)
def S2(k: Nat, l: Nat, c: Real) -> Real: return sum(Ht(hi(k, l), i, j)*RI(ev(i)+ev(j)+c) for i in range(nLv) for j in range(nLv)) if ha(hi(k, l)) == k and hb(hi(k, l)) == l else sum(HH(k, l, i, j)*RI(ev(i)+ev(j)+c) for i in range(nLv) for j in range(nLv))
def S1(k: Nat, l: Nat, p: Nat, q: Nat, c: Real) -> Real: return sum(sum(GG(k, p, lo(i)+a)*GG(l, q, lo(i)+a) for a in range(lc(i)))*RI(ev(i)+c) for i in range(nLv))
def M0(a: Nat, k: Nat, s: Nat, t: Nat, b: Nat, l: Nat, u: Nat, v: Nat) -> Real:
    def Q1(p: Nat, q: Nat, x: Nat) -> Real: return S1(k, l, p, q, en(p)+en(q)+en(x))
    d = (S2(k, l, en(s)+en(t))+NN(k, l) if s == u and t == v else 0) if a == b else 0
    z = GG(k, u, v)*GG(l, s, t)*RI(en(s)+en(t)+en(u)+en(v))
    return (d+z-(Q1(u, s, t) if t == v else 0)-(sg(k)*sg(l)*Q1(v, t, s) if s == u else 0) if b == 0 else (-2*sg(k)*((Q1(u, s, t) if t == v else 0)-(Q1(v, s, t) if t == u else 0)) if b == 1 else -2*((Q1(u, t, s) if s == v else 0)-(Q1(v, t, s) if s == u else 0)))) if a == 0 else (2*d if a == b else 4*z)
@table(nM, nM)
def Mt(i: Nat, j: Nat) -> Real: return M0(ty(i), mk(i), ms(i), mt(i), ty(j), mk(j), ms(j), mt(j))/4 if i <= j else 0
assert all(ty(i) < 3 and mk(i) < K and ms(i) < m+1 and mt(i) < m+1 and (ty(i) == 0 or (sg(mk(i)) == -1 and ms(i) < mt(i))) and all(ty(j) <= ty(i) for j in range(i)) for i in range(nM))
def UU(i: Nat, a: Nat, b: Nat, c: Nat, d: Nat) -> Real: return (GG(mk(i), a, c) if b == ms(i) and d == mt(i) else 0) if ty(i) == 0 else ((GG(mk(i), a, b) if c == ms(i) and d == mt(i) else 0) if ty(i) == 1 else (GG(mk(i), c, d) if a == ms(i) and b == mt(i) else 0))
def AU(i: Nat, a: Nat, b: Nat, c: Nat, d: Nat) -> Real: return UU(i, a, b, c, d)-UU(i, b, a, c, d)-UU(i, a, b, d, c)+UU(i, b, a, d, c)
@table(nL, nM)
def MY(l: Nat, i: Nat) -> Real: return 2*AU(i, 0, lb(l), 0, ld(l))-sum(yv(l, r)*Mt(min(i, yi(l, r)), max(i, yi(l, r))) for r in range(ny(l)))
assert all(lb(l) < m+1 and ld(l) < m+1 and li(lb(l), ld(l)) == l and en(0)+en(lb(l))+en(0)+en(ld(l)) <= 0.25 and all(yi(l, r) < nM for r in range(ny(l))) for l in range(nL))
assert all(b == 0 or d == 0 or 0.25 < en(0)+en(b)+en(0)+en(d) or (li(b, d) < nL and lb(li(b, d)) == b and ld(li(b, d)) == d) for b in range(m+1) for d in range(m+1))
assert psd(nL, lambda i, j: sum(yv(i, r)*MY(j, yi(i, r)) for r in range(ny(i)))+(4*(en(0)+en(lb(i))+en(0)+en(ld(i))) if i == j else 0))
# ---- Upper bound from correlated Gaussians
def prm(p: Nat, a: Nat) -> Nat: return (1-a if p % 2 == 1 else a) if a < 2 else (5-a if p//2 % 2 == 1 else a)
@table(4*nE, 4, 4)
def tA(n: Nat, a: Nat, b: Nat) -> Real: return eA(n//4, prm(n, a), prm(n, b))
@table(4*nE, 4)
def tb(n: Nat, a: Nat) -> Real: return eb(n//4, prm(n, a))
@table(4*nE)
def tc(n: Nat) -> Real: return (1 if n % 4 == 0 or n % 4 == 3 else -1)*ec(n//4)*exp(ee(n//4))
assert all(all(tA(n, a, b) == tA(n, b, a) for a in range(4) for b in range(4)) and psd(4, lambda a, b: tA(n, a, b)-(0.00000001 if a == b else 0)) for n in range(4*nE))
def sk(i: Nat, a: Nat) -> Nat: return a if a < i else a+1
def coul(b: Real, d: Real) -> Real: return 2/sqrt(pi*b)*boys(0, d**2/b)
def hel(n: Nat, p: Nat) -> Real:
    @table(4, 4)
    def A(a: Nat, b: Nat) -> Real: return tA(n, a, b)+tA(p, a, b)
    @table(4, 4)
    def adj(j: Nat, i: Nat) -> Real: return (1 if (i+j) % 2 == 0 else -1)*(A(sk(i, 0), sk(j, 0))*(A(sk(i, 1), sk(j, 1))*A(sk(i, 2), sk(j, 2))-A(sk(i, 1), sk(j, 2))*A(sk(i, 2), sk(j, 1)))-A(sk(i, 0), sk(j, 1))*(A(sk(i, 1), sk(j, 0))*A(sk(i, 2), sk(j, 2))-A(sk(i, 1), sk(j, 2))*A(sk(i, 2), sk(j, 0)))+A(sk(i, 0), sk(j, 2))*(A(sk(i, 1), sk(j, 0))*A(sk(i, 2), sk(j, 1))-A(sk(i, 1), sk(j, 1))*A(sk(i, 2), sk(j, 0))))
    det = sum(A(0, a)*adj(a, 0) for a in range(4))
    @table(4, 4)
    def B(a: Nat, b: Nat) -> Real: return adj(a, b)/det
    @table(4)
    def u(a: Nat) -> Real: return sum(B(a, b)*(tb(n, b)+tb(p, b)) for b in range(4))
    return exp(sum((tb(n, a)+tb(p, a))*u(a) for a in range(4)))/sqrt(det)**3*(sum(3*sum(tA(n, i, a)*sum(B(a, b)*tA(p, i, b) for b in range(4)) for a in range(4))+2*(sum(tA(n, i, a)*u(a) for a in range(4))-tb(n, i))*(sum(tA(p, i, a)*u(a) for a in range(4))-tb(p, i))+sum(coul(B(i, i)-B(i, j)-B(j, i)+B(j, j), u(i)-u(j)) for j in range(i))-7*coul(B(i, i), u(i)+0.63)-3*coul(B(i, i), u(i)-1.47) for i in range(4))+10-EU)
def hb4(i: Nat, j: Nat) -> Real: return sum(tc(4*i)*tc(4*j+b)*hel(4*i, 4*j+b) for b in range(4))
assert show(sum(hb4(i, i)+2*sum(hb4(i, j) for j in range(i)) for i in range(nE))) < 0
```

The certificate's arrays, by value or by size: nS0 = 86; sx: 86; sc: 86; sd: 86; va: 44; vw: 44; nB0 = 4697; bs: 4697; bx: 4697; bw: 4697; bz: 4697; m0 = 1241; cl: 2538; cb: 2538; cn: 2538; co: 2539; cf: 1514471; gam: 1269 × 1269; T: 1241 × 1242; lv: 137; lev: 1242; nLv0 = 137; lo: 138; lc: 137; rt: 12; rc: 12; nSP0 = 325; ka: 3741; kb: 3741; spd: 325; sa: 325; sb: 325; hP0 = 2300; psp: 4600; pdi: 4600; pdj: 4600; px: 1241 × 1241 × 3; gi: 39 × 8000; gj: 39 × 8000; gc: 39 × 8000; rr: 39 × 693; rn: 39 × 693; ro: 39 × 694; K0 = 39; sg: 39; gn: 39; nr: 39; maxn0 = 8000; maxr0 = 693; LK: 39 × 39; nH0 = 713; ha: 713; hb: 713; hi: 39 × 39; nM0 = 6000; ty: 6000; ms: 6000; mt: 6000; mk: 6000; nL0 = 584; lb: 584; ld: 584; li: 1242 × 1242; ny: 584; yi: 584 × 5932; yv: 584 × 5932; nE0 = 680; eA: 680 × 4 × 4; eb: 680 × 4; ee: 680; ec: 680.

The calls to `show` printed:

```text
[-1.690456750846886857540845e-6 +/- 4.78e-31]
```

## Proof

Comments that start with `-->` or `/->` are Lean's own output: what is new in the first goal and its hypotheses before the next tactic, apart from very long entries. In them, … is a subterm that hasn't changed since that goal or hypothesis was last shown.

```lean
noncomputable section
open Finset Real Filter Topology
open scoped RealInnerProductSpace
local notation "E3" => EuclideanSpace ℝ (Fin 3)
section
variable {X : Type*} [MeasureSpace X]
def HI (f : X → ℝ) (v : ℝ) : Prop := Integrable f ∧ ∫ x, f x = v
variable {f g : X → ℝ} {u v : ℝ}
lemma HI.add (h : HI f u) (k : HI g v) : HI (fun x => f x + g x) (u+v) := ⟨h.1.add k.1, by rw [integral_add h.1 k.1, h.2, k.2]⟩
lemma HI.sub (h : HI f u) (k : HI g v) : HI (fun x => f x - g x) (u-v) := ⟨h.1.sub k.1, by rw [integral_sub h.1 k.1, h.2, k.2]⟩
lemma HI.mul (h : HI f u) (c : ℝ) : HI (fun x => c * f x) (c*u) := ⟨h.1.const_mul c, by rw [integral_const_mul, h.2]⟩
lemma HI.sum {ι} (s : Finset ι) {f : ι → X → ℝ} {u : ι → ℝ} (h : ∀ i ∈ s, HI (f i) (u i)) : HI (fun x => ∑ i ∈ s, f i x) (∑ i ∈ s, u i) := …  -- left out, as it's much like another proof
lemma HI.cg (h : HI f u) (a : ∀ x, g x = f x) (b : v = u) : HI g v := by rwa [funext a, b]
lemma HI.le (h : HI f u) (k : HI g v) (a : ∀ᵐ x, f x ≤ g x) : u ≤ v := h.2 ▸ k.2 ▸ integral_mono_ae h.1 k.1 a
lemma HI.eq (h : HI f u) (k : HI g v) (a : ∀ᵐ x, f x = g x) : u = v := h.2 ▸ k.2 ▸ integral_congr_ae a
lemma HI.of (h : Integrable f) : HI f (∫ x, f x) := ⟨h, rfl⟩
lemma HI.comp {Y} [MeasureSpace Y] (h : HI f u) (e : Y ≃ᵐ X) (he : MeasurePreserving e) : HI (fun y => f (e y)) u :=
  ⟨(he.integrable_comp_emb e.measurableEmbedding).2 h.1, (he.integral_comp' f).trans h.2⟩
lemma HI.pi [SigmaFinite (volume : Measure X)] {n} {f : Fin n → X → ℝ} {u : Fin n → ℝ} (h : ∀ i, HI (f i) (u i)) : HI (fun x : Fin n → X => ∏ i, f i (x i)) (∏ i, u i) := …  -- left out, as it's much like another proof
end
section
variable {E : Type*} [NormedAddCommGroup E] [MeasurableSpace E] {f g : E → ℝ}
@[fun_prop] def Tem (f : E → ℝ) : Prop := Measurable f ∧ ∀ e > 0, ∃ C, ∀ x, |f x| ≤ C * exp (e*‖x‖)
def Dec (f : E → ℝ) : Prop := Measurable f ∧ ∃ e > 0, ∃ C, ∀ x, |f x| ≤ C * exp (-e*‖x‖)
lemma Tem.lin (m : Measurable f) (a b : ℝ) (h : ∀ x, |f x| ≤ a + b*‖x‖) : Tem f := by
  refine ⟨m, fun e he => ⟨|a|+|b|/e, fun x => (h x).trans ?_⟩⟩
  --> e : ℝ;  he : e > 0;  x : E  ⊢ a + b * ‖x‖ ≤ (|a| + |b| / e) * rexp (e * ‖x‖)
  have h1 := add_one_le_exp (e*‖x‖)
  --> h1 : e * ‖x‖ + 1 ≤ rexp (e * ‖x‖)
  calc _ ≤ |a| * 1+|b|/e*(e*‖x‖) := by
        rw [← mul_assoc, div_mul_cancel₀ _ he.ne', mul_one]; /-> ⊢ a + b * ‖x‖ ≤ |a| + |b| * ‖x‖ -/ gcongr <;> apply le_abs_self
    _ ≤ _ := by rw [add_mul]; gcongr _ * ?_ + _ * ?_; exact one_le_exp (by positivity); /-> ⊢ e * ‖x‖ ≤ rexp (e * ‖x‖) -/ linarith
@[fun_prop] lemma Tem.const (c : ℝ) : Tem fun _ : E => c := .lin measurable_const |c| 0 (by simp)
@[fun_prop] lemma Tem.add (h : Tem f) (k : Tem g) : Tem fun x => f x + g x := by
  refine ⟨h.1.add k.1, fun e he => ?_⟩
  --> e : ℝ;  he : e > 0  ⊢ ∃ C, ∀ (x : E), |(fun x => f x + g x) x| ≤ C * rexp (e * ‖x‖)
  obtain ⟨a, ha⟩ := h.2 e he; obtain ⟨b, hb⟩ := k.2 e he
  --> a : ℝ;  ha : ∀ (x : E), |f x| ≤ a * rexp (e * ‖x‖);  b : ℝ
  --> hb : ∀ (x : E), |g x| ≤ b * rexp (e * ‖x‖)
  exact ⟨a+b, fun x => by linarith [ha x, hb x, abs_add_le (f x) (g x)]⟩
lemma bmul {x y a b s t u : ℝ} (h : |x| ≤ a*exp s) (k : |y| ≤ b*exp t) (e : u = s+t) : |x*y| ≤ a*b*exp u := by
  rw [abs_mul, e, exp_add]; linarith [mul_le_mul h k (abs_nonneg _) ((abs_nonneg _).trans h)]
@[fun_prop] lemma Tem.mul (h : Tem f) (k : Tem g) : Tem fun x => f x * g x := by
  refine ⟨h.1.mul k.1, fun e he => ?_⟩
  --> e : ℝ;  he : e > 0  ⊢ ∃ C, ∀ (x : E), |(fun x => f x * g x) x| ≤ C * rexp (e * ‖x‖)
  obtain ⟨a, ha⟩ := h.2 (e/2) (by positivity); obtain ⟨b, hb⟩ := k.2 (e/2) (by positivity)
  --> a : ℝ;  ha : ∀ (x : E), |f x| ≤ a * rexp (e / 2 * ‖x‖);  b : ℝ
  --> hb : ∀ (x : E), |g x| ≤ b * rexp (e / 2 * ‖x‖)
  exact ⟨a*b, fun x => bmul (ha x) (hb x) (by ring)⟩
@[fun_prop] lemma Tem.neg (h : Tem f) : Tem fun x => -f x := by simpa using (Tem.const (-1)).mul h
@[fun_prop] lemma Tem.sub (h : Tem f) (k : Tem g) : Tem fun x => f x - g x := h.add k.neg
@[fun_prop] lemma Tem.pow (h : Tem f) (n : ℕ) : Tem fun x => f x ^ n := by
  induction n with
  | zero => simpa using Tem.const 1
  | succ n i => exact i.mul h
@[fun_prop] lemma Tem.sum {ι} (s : Finset ι) {f : ι → E → ℝ} (h : ∀ i, Tem (f i)) : Tem fun x => ∑ i ∈ s, f i x := by
  classical
  induction s using Finset.induction with
  --> ⊢ Tem fun x => ∑ i ∈ ∅, f i x
  | empty => simpa using Tem.const 0
  --> a : ι;  n : a ∉ s;  i : Tem fun x => ∑ i ∈ s, f i x  ⊢ Tem fun x => ∑ i ∈ insert a s, f i x
  | insert a s n i => simpa [n] using (h a).add i
lemma Dec.mul (k : Dec g) (h : Tem f) : Dec fun x => f x * g x := by
  obtain ⟨e, he, b, hb⟩ := k.2; obtain ⟨a, ha⟩ := h.2 (e/2) (by positivity)
  --> e : ℝ;  he : e > 0;  b : ℝ;  hb : ∀ (x : E), |g x| ≤ b * rexp (-e * ‖x‖);  a : ℝ
  --> ha : ∀ (x : E), |f x| ≤ a * rexp (e / 2 * ‖x‖)
  exact ⟨h.1.mul k.1, e/2, by positivity, a*b, fun x => bmul (ha x) (hb x) (by ring)⟩
lemma Dec.cg (k : Dec g) (h : ∀ x, f x = g x) : Dec f := by rwa [funext h]
lemma Dec.tem (k : Dec g) : Tem g := by
  obtain ⟨e, he, b, hb⟩ := k.2
  --> e : ℝ;  he : e > 0;  b : ℝ;  hb : ∀ (x : E), |g x| ≤ b * rexp (-e * ‖x‖)
  refine ⟨k.1, fun d hd => ⟨|b|, fun x => (hb x).trans ?_⟩⟩
  --> d : ℝ;  hd : d > 0;  x : E  ⊢ b * rexp (-e * ‖x‖) ≤ |b| * rexp (d * ‖x‖)
  gcongr; apply le_abs_self; /-> ⊢ -e ≤ d -/ linarith
lemma Dec.zero : Dec fun _ : E => (0:ℝ) := ⟨measurable_const, 1, one_pos, 0, by simp⟩
lemma Dec.add (h : Dec f) (k : Dec g) : Dec fun x => f x + g x := by
  obtain ⟨e, he, a, ha⟩ := h.2; obtain ⟨d, hd, b, hb⟩ := k.2
  --> e : ℝ;  he : e > 0;  a : ℝ;  ha : ∀ (x : E), |f x| ≤ a * rexp (-e * ‖x‖);  d : ℝ;  hd : d > 0;  b : ℝ
  --> hb : ∀ (x : E), |g x| ≤ b * rexp (-d * ‖x‖)
  refine ⟨h.1.add k.1, min e d, by positivity, |a|+|b|, fun x => (abs_add_le _ _).trans ((add_le_add (ha x) (hb x)).trans ?_)⟩
  --> x : E  ⊢ a * rexp (-e * ‖x‖) + b * rexp (-d * ‖x‖) ≤ (|a| + |b|) * rexp (-min e d * ‖x‖)
  rw [add_mul]; /-> ⊢ a * rexp (-e * ‖x‖) + b * rexp (-d * ‖x‖) ≤ |a| * rexp (-min e d * ‖x‖) + |b| * rexp (-min e d * ‖x‖) -/ gcongr <;> simp [le_abs_self]
lemma Dec.sum {ι} (s : Finset ι) {f : ι → E → ℝ} (h : ∀ i, Dec (f i)) : Dec fun x => ∑ i ∈ s, f i x := …  -- left out, as it's much like another proof
variable [BorelSpace E]
lemma Dec.ex {k : ℝ} (h : 0 < k) : Dec fun x : E => exp (-k*‖x‖) := ⟨by fun_prop, k, h, 1, by simp⟩
lemma Dec.gs {k : ℝ} (h : 0 < k) : Dec fun x : E => exp (-k*‖x‖^2) := ⟨by fun_prop, k, h, exp k, fun x => by
  --> ⊢ |(fun x => rexp (-k * ‖x‖ ^ 2)) x| ≤ rexp k * rexp (-k * ‖x‖)
  rw [abs_exp, ← exp_add, exp_le_exp]; /-> ⊢ -k * ‖x‖ ^ 2 ≤ k + -k * ‖x‖ -/ nlinarith [mul_nonneg h.le (sq_nonneg (‖x‖-1/2))]⟩
lemma Dec.tr (h : Dec f) (p : E) : Dec fun x => f (x+p) := by
  obtain ⟨e, he, a, ha⟩ := h.2
  --> e : ℝ;  he : e > 0;  a : ℝ;  ha : ∀ (x : E), |f x| ≤ a * rexp (-e * ‖x‖)
  refine ⟨h.1.comp (by fun_prop), e, he, |a| * exp (e*‖p‖), fun x => (ha _).trans ?_⟩
  --> x : E  ⊢ a * rexp (-e * ‖x + p‖) ≤ |a| * rexp (e * ‖p‖) * rexp (-e * ‖x‖)
  rw [mul_assoc, ← exp_add]; gcongr; apply le_abs_self; /-> ⊢ -e * ‖x + p‖ ≤ e * ‖p‖ + -e * ‖x‖ -/ nlinarith [norm_le_add_norm_add x p]
lemma Dec.cc (h : Continuous f) (k : HasCompactSupport f) : Dec f := …  -- left out, as it's much like another proof
@[fun_prop] lemma Tem.norm : Tem fun x : E => ‖x‖ := .lin (by fun_prop) 0 1 (by simp)
end
def X3 (k : Fin 3) (x : E3) : ℝ := x k
def nn (k : Fin 3) (x : E3) : ℝ := x k / ‖x‖
@[fun_prop] lemma Tem.x (k) : Tem (X3 k) := .lin (by unfold X3; fun_prop) 0 1 fun x => by simpa [X3] using PiLp.norm_apply_le x k
@[fun_prop] lemma Tem.n (k) : Tem (nn k) := .lin (by unfold nn; fun_prop) 1 0 fun x => by
  --> ⊢ |nn k x| ≤ 1 + 0 * ‖x‖
  simpa [nn, abs_div] using div_le_one_of_le₀ (PiLp.norm_apply_le x k) (norm_nonneg _)
lemma nsq (x : E3) : ‖x‖^2 = x 0^2+x 1^2+x 2^2 := by simp [EuclideanSpace.norm_sq_eq, Fin.sum_univ_three]
lemma ane (p : E3) : ∀ᵐ x : E3, x ≠ p := Measure.ae_ne _ _
lemma Dec.i2 {f : E3 → ℝ} (h : Dec f) : Integrable fun x => f x / ‖x‖^2 := by
  obtain ⟨e, he, a, ha⟩ := h.2
  --> e : ℝ;  he : e > 0;  a : ℝ;  ha : ∀ (x : E3), |f x| ≤ a * rexp (-e * ‖x‖)
  have : Integrable fun x : E3 => a*exp (-e*‖x‖)/‖x‖^2 := by
    rw [integrable_fun_norm_addHaar volume (f := fun r => a*exp (-e*r)/r^2)]
    --> ⊢ IntegrableOn (fun y => y ^ (Module.finrank ℝ E3 - 1) • (a * rexp (-e * y) / y ^ 2)) (Set.Ioi 0) volume
    refine IntegrableOn.congr_fun ((exp_neg_integrableOn_Ioi 0 he).const_mul a) (fun r (hr : 0 < r) => ?_) measurableSet_Ioi
    --> r : ℝ;  hr : 0 < r  ⊢ a * rexp (-e * r) = r ^ (Module.finrank ℝ E3 - 1) • (a * rexp (-e * r) / r ^ 2)
    simp; /-> ⊢ a * rexp (-(e * r)) = r ^ 2 * (a * rexp (-(e * r)) / r ^ 2) -/ field_simp
  refine this.mono' (h.1.div (by fun_prop)).aestronglyMeasurable (.of_forall fun x => ?_)
  --> x : E3  ⊢ ‖f x / ‖x‖ ^ 2‖ ≤ a * rexp (-e * ‖x‖) / ‖x‖ ^ 2
  rw [norm_div, norm_pow, norm_norm]; gcongr; /-> ⊢ ‖f x‖ ≤ a * rexp (-e * ‖x‖) -/ exact ha x
lemma Dec.i1 {f : E3 → ℝ} (h : Dec f) : Integrable fun x => f x / ‖x‖ :=
  (h.mul Tem.norm).i2.congr ((ane 0).mono fun x hx => by have := norm_pos_iff.2 hx; dsimp; /-> this : 0 < ‖x‖  ⊢ ‖x‖ * f x / ‖x‖ ^ 2 = f x / ‖x‖ -/ field_simp)
lemma Dec.i0 {f : E3 → ℝ} (h : Dec f) : Integrable f :=
  (h.mul Tem.norm).i1.congr ((ane 0).mono fun x hx => by have := norm_pos_iff.2 hx; dsimp; /-> this : 0 < ‖x‖  ⊢ ‖x‖ * f x / ‖x‖ = f x -/ field_simp)
lemma Dec.ii {f g : E3 → ℝ} (h : Dec f) (k : Dec g) : HI (fun x => f x * g x) (∫ x, f x * g x) := .of (k.mul h.tem).i0
def e3 (k : Fin 3) : E3 := EuclideanSpace.single k 1
def LD (k : Fin 3) (f : E3 → ℝ) (d : ℝ) (x : E3) : Prop := HasDerivAt (fun t : ℝ => f (x+t • e3 k)) d 0
section
variable {k : Fin 3} {f g : E3 → ℝ} {a b : ℝ} {x : E3}
lemma LD.cg (h : LD k f a x) (e : b = a) : LD k f b x := e ▸ h
lemma LD.add (h : LD k f a x) (j : LD k g b x) : LD k (fun x => f x+g x) (a+b) x := HasDerivAt.add h j
lemma LD.mul (h : LD k f a x) (j : LD k g b x) : LD k (fun x => f x*g x) (a*g x+f x*b) x := (HasDerivAt.mul h j).congr_deriv (by simp)
lemma LD.comp {F : ℝ → ℝ} (h : LD k f a x) (j : HasDerivAt F b (f x)) : LD k (fun x => F (f x)) (b*a) x := HasDerivAt.comp_of_eq 0 j h (by simp)
lemma LD.co (j) : LD k (X3 j) (if j = k then 1 else 0) x :=
  (((hasDerivAt_id (0:ℝ)).mul_const (e3 k j)).const_add (x j)).congr_deriv (by simp [e3])
lemma LD.norm (h : x ≠ 0) : LD k (fun x => ‖x‖) (nn k x) x := by
  have := ((((hasDerivAt_id (0:ℝ)).smul_const (e3 k)).const_add x).norm_sq).sqrt (by simpa using h)
  --> this : HasDerivAt (fun y => √(‖x + id y • e3 k‖ ^ 2)) (2 * ⟪x + id 0 • e3 k, 1 • e3 k⟫ / (2 * √(‖x + id 0 • e3 k‖ ^ 2))) 0
  simp only [sqrt_sq (norm_nonneg _)] at this
  --> this : HasDerivAt (fun y => ‖x + id y • e3 k‖) (2 * ⟪x + id 0 • e3 k, 1 • e3 k⟫ / (2 * ‖x + id 0 • e3 k‖)) 0
  exact this.congr_deriv (by simp [nn, e3, EuclideanSpace.inner_single_right]; /-> ⊢ 2 * x.ofLp k / (2 * ‖x‖) = x.ofLp k / ‖x‖ -/ ring)
lemma LD.inv (h : x ≠ 0) : LD k (fun x => ‖x‖⁻¹) (-(‖x‖^2)⁻¹*nn k x) x := (LD.norm h).comp (hasDerivAt_inv (by simpa))
lemma LD.n (h : x ≠ 0) : LD k (nn k) ((1-nn k x^2)/‖x‖) x := ((LD.co k).mul (LD.inv h)).cg (by simp [nn, X3]; /-> ⊢ (1 - (x.ofLp k / ‖x‖) ^ 2) / ‖x‖ = ‖x‖⁻¹ + -(x.ofLp k * ((‖x‖ ^ 2)⁻¹ * (x.ofLp k / ‖x‖))) -/ ring)
end
lemma fubi {X} [MeasureSpace X] [SigmaFinite (volume : Measure X)] {n} (i : Fin (n+1)) {F : (Fin (n+1) → X) → ℝ} {v} (h : HI F v) :
    HI (fun y : Fin n → X => ∫ x, F (i.insertNth x y)) v ∧ ∀ᵐ y : Fin n → X, Integrable fun x => F (i.insertNth x y) := by
  have := h.comp _ (volume_preserving_piFinSuccAbove (fun _ => X) i).symm
  --> this : HI (fun y => F ((MeasurableEquiv.piFinSuccAbove (fun x => X) i).symm y)) v
  exact ⟨⟨this.1.integral_prod_right, (integral_prod_symm _ this.1).symm.trans this.2⟩, this.1.prod_left_ae⟩
lemma ibp (k) {f g : E3 → ℝ} (hf : Integrable f) (hg : Integrable g) (h : ∀ᶠ x in cofinite, LD k f (g x) x) : HI g 0 := by
  have A := fubi k ((HI.of hf).comp (MeasurableEquiv.toLp 2 (Fin 3 → ℝ)) (PiLp.volume_preserving_toLp _))
  --> A : HI (fun y => ∫ (x : ℝ), f ((MeasurableEquiv.toLp 2 (Fin 3 → ℝ)) (k.insertNth x y))) (∫ (x : E3), f x) ∧ ∀ᵐ (y : Fin 2 → ℝ), Integrable (fun x => f ((MeasurableEquiv.toLp 2 (Fin 3 → ℝ)) (k.insertNth x y))) volume
  have B := fubi k ((HI.of hg).comp (MeasurableEquiv.toLp 2 (Fin 3 → ℝ)) (PiLp.volume_preserving_toLp _))
  --> B : HI (fun y => ∫ (x : ℝ), g ((MeasurableEquiv.toLp 2 (Fin 3 → ℝ)) (k.insertNth x y))) (∫ (x : E3), g x) ∧ ∀ᵐ (y : Fin 2 → ℝ), Integrable (fun x => g ((MeasurableEquiv.toLp 2 (Fin 3 → ℝ)) (k.insertNth x y))) volume
  refine ⟨hg, B.1.2.symm.trans (integral_eq_zero_of_ae ?_)⟩
  --> ⊢ (fun y => ∫ (x : ℝ), g ((MeasurableEquiv.toLp 2 (Fin 3 → ℝ)) (k.insertNth x y))) =ᵐ[volume] 0
  filter_upwards [A.2, B.2, ((eventually_cofinite.1 h).image fun x : E3 => (k.removeNth x.ofLp : Fin 2 → ℝ)).countable.ae_notMem volume] with y a b c
  --> y : Fin 2 → ℝ
  --> a : Integrable (fun x => f ((MeasurableEquiv.toLp 2 (Fin 3 → ℝ)) (k.insertNth x y))) volume
  --> b : Integrable (fun x => g ((MeasurableEquiv.toLp 2 (Fin 3 → ℝ)) (k.insertNth x y))) volume
  --> c : y ∉ (fun x => k.removeNth x.ofLp) '' {x | ¬LD k f (g x) x}
  --> ⊢ ∫ (x : ℝ), g ((MeasurableEquiv.toLp 2 (Fin 3 → ℝ)) (k.insertNth x y)) = 0 y
  refine integral_eq_zero_of_hasDerivAt_of_integrable (fun t => ?_) b a
  --> t : ℝ  ⊢ HasDerivAt (fun x => f …) (g ((MeasurableEquiv.toLp 2 (Fin 3 → ℝ)) (k.insertNth t y))) t
  have : LD k f (g (.toLp 2 (k.insertNth t y))) (.toLp 2 (k.insertNth t y)) := by
    by_contra n; /-> n : ¬LD k f (g (WithLp.toLp 2 (k.insertNth t y))) (WithLp.toLp 2 (k.insertNth t y))  ⊢ False -/ exact c ⟨_, n, by simp⟩
  unfold LD at this; rw [← sub_self t] at this
  --> this : HasDerivAt (fun t_1 => f (WithLp.toLp 2 (k.insertNth t y) + t_1 • e3 k)) … (t - t)
  refine (this.comp_sub_const t t).congr_of_eventuallyEq (.of_forall fun s => congrArg f ?_)
  --> s : ℝ
  --> ⊢ (MeasurableEquiv.toLp 2 (Fin 3 → ℝ)) (k.insertNth s y) = WithLp.toLp 2 (k.insertNth t y) + (s - t) • e3 k
  ext j; /-> j : Fin 3  ⊢ (… (k.insertNth s y)).ofLp j = (WithLp.toLp 2 (k.insertNth t y) + (s - t) • e3 k).ofLp j -/ induction j using k.succAboveCases <;> simp [e3]
def JS : Submodule ℝ ((E3 → ℝ) × (Fin 3 → E3 → ℝ)) where
  carrier := {p | Dec p.1 ∧ ∀ k, Dec (p.2 k) ∧ ∀ᶠ x in cofinite, LD k p.1 (p.2 k x) x}
  zero_mem' := ⟨Dec.zero, fun k => ⟨Dec.zero, .of_forall fun x => hasDerivAt_const _ _⟩⟩
  add_mem' a b := ⟨a.1.add b.1, fun k => ⟨(a.2 k).1.add (b.2 k).1, ((a.2 k).2.and (b.2 k).2).mono fun x h => h.1.add h.2⟩⟩
  smul_mem' c p a := ⟨a.1.mul (.const c), fun k => ⟨(a.2 k).1.mul (.const c), (a.2 k).2.mono fun x h => HasDerivAt.const_mul c h⟩⟩
abbrev L2 := Lp ℝ 2 (volume : Measure E3)
lemma Dec.l2 {f : E3 → ℝ} (h : Dec f) : MemLp f 2 := (memLp_two_iff_integrable_sq h.1.aestronglyMeasurable).2 (by simpa [sq] using (h.ii h).1)
lemma il2 (u : L2) {g : E3 → ℝ} (k : MemLp g 2) : ⟪u, k.toLp⟫ = ∫ x, u x*g x := by
  rw [MeasureTheory.L2.inner_def]; /-> ⊢ ∫ (a : E3), ⟪↑↑u a, ↑↑(MemLp.toLp g k) a⟫ = ∫ (x : E3), ↑↑u x * g x -/ exact integral_congr_ae (k.coeFn_toLp.mono fun x h => by simp [h, mul_comm])
lemma il {f g : E3 → ℝ} (h : MemLp f 2) (k : MemLp g 2) : ⟪h.toLp, k.toLp⟫ = ∫ x, f x*g x := by
  rw [il2]; /-> ⊢ ∫ (x : E3), ↑↑(MemLp.toLp f h) x * g x = ∫ (x : E3), f x * g x -/ exact integral_congr_ae (h.coeFn_toLp.mono fun x h => by simp [h])
def Jv : JS →ₗ[ℝ] L2 := ⟨⟨fun p => p.2.1.l2.toLp, fun _ _ => rfl⟩, fun _ _ => rfl⟩
def Jd (k : Fin 3) : JS →ₗ[ℝ] L2 := ⟨⟨fun p => (p.2.2 k).1.l2.toLp, fun _ _ => rfl⟩, fun _ _ => rfl⟩
def Jw (w : E3 → ℝ) (h : ∀ p : JS, MemLp (fun x => w x*p.1.1 x) 2) : JS →ₗ[ℝ] L2 where
  toFun p := (h p).toLp
  map_add' a b := by rw [← MemLp.toLp_add]; /-> ⊢ MemLp.toLp (fun x => w x * (↑(a + b)).1 x) ⋯ = MemLp.toLp ((fun x => w x * (↑a).1 x) + fun x => w x * (↑b).1 x) ⋯ -/ exact MemLp.toLp_congr _ _ (.of_forall fun x => mul_add _ _ _)
  map_smul' a b := by rw [← MemLp.toLp_const_smul]; /-> ⊢ MemLp.toLp (fun x => w x * (↑(a • b)).1 x) ⋯ = MemLp.toLp ((RingHom.id ℝ) a • fun x => w x * (↑b).1 x) ⋯ -/ exact MemLp.toLp_congr _ _ (.of_forall fun x => mul_left_comm _ _ _)
abbrev BF := JS →ₗ[ℝ] JS →ₗ[ℝ] ℝ
def bf (a b : JS →ₗ[ℝ] L2) : BF := (innerₗ L2).compl₁₂ a b
lemma bfa (a b p q) : bf a b p q = ⟪a p, b q⟫ := rfl
def kin : BF := ∑ k, bf (Jd k) (Jd k)
lemma kina (p q) : kin p q = ∑ k, ⟪Jd k p, Jd k q⟫ := by simp [kin, bfa]
lemma kins (p q) : kin p q = kin q p := by simp only [kina, real_inner_comm]
lemma kinH (p q : JS) : HI (fun x => ∑ k, p.1.2 k x*q.1.2 k x) (kin p q) := by
  rw [kina]; /-> ⊢ HI (fun x => ∑ k, (↑p).2 k x * (↑q).2 k x) (∑ k, ⟪(Jd k) p, (Jd k) q⟫) -/ exact .sum _ fun k _ => ((p.2.2 k).1.ii (q.2.2 k).1).cg (fun _ => rfl) (il (p.2.2 k).1.l2 (q.2.2 k).1.l2)
lemma ovH (p q : JS) : HI (fun x => p.1.1 x*q.1.1 x) ⟪Jv p, Jv q⟫ := (p.2.1.ii q.2.1).cg (fun _ => rfl) (il p.2.1.l2 q.2.1.l2)
lemma lapH (p q : JS) (l : Fin 3 → E3 → ℝ) (h : ∀ k, ∀ x ≠ 0, LD k (p.1.2 k) (l k x) x) (i : ∀ k, Integrable fun x => l k x*q.1.1 x) :
    HI (fun x => -(∑ k, l k x)*q.1.1 x) (kin p q) := by
  have := HI.sum univ fun k _ => ibp k ((p.2.2 k).1.ii q.2.1).1 ((i k).add ((p.2.2 k).1.ii (q.2.2 k).1).1)
    (((eventually_cofinite_ne 0).and (q.2.2 k).2).mono fun x a => (h k x a.1).mul a.2)
  --> this : HI (fun x => ∑ i, ((fun x => l i x * (↑q).1 x) + fun x => (↑p).2 i x * (↑q).2 i x) x) (∑ i, 0)
  exact ((kinH p q).sub this).cg (fun x => by simp [Fin.sum_univ_three]; ring) (by simp)
lemma nn1 {x : E3} (h : x ≠ 0) : nn 0 x^2+nn 1 x^2+nn 2 x^2 = 1 := by
  have := norm_pos_iff.2 h; unfold nn; field_simp; /-> this : 0 < ‖x‖  ⊢ x.ofLp 0 ^ 2 + x.ofLp 1 ^ 2 + x.ofLp 2 ^ 2 = ‖x‖ ^ 2 -/ rw [nsq]
lemma hardy (p : JS) : ∫ x, p.1.1 x*p.1.1 x/‖x‖^2 ≤ 4*kin p p := by
  have d := p.2.1.mul p.2.1.tem
  --> d : Dec fun x => (↑p).1 x * (↑p).1 x
  have := HI.sum univ fun k _ => ibp k (d.mul (Tem.n k)).i1
    ((d.mul (f := fun x => 1-2*nn k x^2) (by fun_prop)).i2.add ((((p.2.2 k).1.mul p.2.1.tem).mul (Tem.n k)).mul (.const 2)).i1)
    (((eventually_cofinite_ne 0).and (p.2.2 k).2).mono fun x a => (((LD.n a.1).mul (a.2.mul a.2)).mul (LD.inv a.1)).cg (by simp; /-> k : Fin 3;  x✝ : k ∈ univ;  x : E3;  a : x ≠ 0 ∧ LD k (↑p).1 ((↑p).2 k x) x  ⊢ (1 - 2 * nn k x ^ 2) * ((↑p).1 x * (↑p).1 x) / ‖x‖ ^ 2 + 2 * (nn k x * ((↑p).1 x * (↑p).2 k x)) / ‖x‖ = ((1 - nn k x ^ 2) / ‖x‖ * ((↑p).1 x * (↑p).1 x) + nn k x * ((↑p).2 k x * (↑p).1 x + (↑p).1 x * (↑p).2 k x)) * ‖x‖⁻¹ + -(nn k x * ((↑p).1 x * (↑p).1 x) * ((‖x‖ ^ 2)⁻¹ * nn k x)) -/ ring))
  --> this : HI (fun x => ∑ i, ((fun x => (1 - 2 * nn i x ^ 2) * ((↑p).1 x * (↑p).1 x) / ‖x‖ ^ 2) + fun x => 2 * (nn i x * ((↑p).1 x * (↑p).2 i x)) / ‖x‖) x) (∑ i, 0)
  have := (HI.of d.i2).le (((kinH p p).mul 4).add (this.mul 2)) ((ane 0).mono fun x h => by
    --> x : E3;  h : x ≠ 0
    --> ⊢ (↑p).1 x * (↑p).1 x / ‖x‖ ^ 2 ≤ 4 * ∑ k, (↑p).2 k x * (↑p).2 k x + 2 * ∑ i, ((fun x => (1 - 2 * nn i x ^ 2) * ((↑p).1 x * (↑p).1 x) / ‖x‖ ^ 2) + fun x => 2 * (nn i x * ((↑p).1 x * (↑p).2 i x)) / ‖x‖) x
    have a := fun k => sq_nonneg (2*p.1.2 k x+nn k x*p.1.1 x/‖x‖)
    --> a : ∀ (k : Fin 3), 0 ≤ (2 * (↑p).2 k x + nn k x * (↑p).1 x / ‖x‖) ^ 2
    simp only [Fin.sum_univ_three, Pi.add_apply]
    linear_combination a 0+a 1+a 2+5*(p.1.1 x/‖x‖)^2*nn1 h)
  --> this : ∫ (x : E3), (↑p).1 x * (↑p).1 x / ‖x‖ ^ 2 ≤ 4 * (kin p) p + 2 * ∑ i, 0
  simpa using this

lemma mom0 (w l : E3 → ℝ) (e : ℝ) (he : 0 < e) (mw : AEStronglyMeasurable w) (ml : Continuous l)
    (hi : ∀ n : ℕ, Integrable fun x => |w x| * |l x|^n*exp (e*|l x|)) (h : ∀ n : ℕ, ∫ x, w x*l x^n = 0) :
    ∫ x, (w x : ℂ)*Complex.exp (l x*Complex.I) = 0 := by
  obtain ⟨N, hN⟩ := exists_nat_one_div_lt he
  --> N : ℕ;  hN : 1 / (↑N + 1) < e
  set d : ℝ := 1/(N+1) with hd
  have d0 : 0 < d := by positivity
  have mc := Complex.continuous_ofReal.comp_aestronglyMeasurable mw
  --> mc : AEStronglyMeasurable (fun x => ↑(w x)) volume
  have : ∀ j n : ℕ, ∫ x, (w x : ℂ)*(l x)^n*Complex.exp ((j*d*l x : ℝ)*Complex.I) = 0 := by
    intro j; induction j with
    --> ⊢ ∀ (n : ℕ), ∫ (x : E3), ↑(w x) * ↑(l x) ^ n * Complex.exp (↑(↑0 * d * l x) * Complex.I) = 0
    | zero => intro n; simp; /-> n : ℕ  ⊢ ∫ (x : E3), ↑(w x) * ↑(l x) ^ n = 0 -/ exact_mod_cast h n
    | succ j ih =>
      --> j : ℕ
      --> ih : ∀ (n : ℕ), ∫ (x : E3), ↑(w x) * ↑(l x) ^ n * Complex.exp (↑(↑j * d * l x) * Complex.I) = 0
      --> ⊢ ∀ (n : ℕ), ∫ (x : E3), ↑(w x) * ↑(l x) ^ n * Complex.exp (↑(↑(j + 1) * d * l x) * Complex.I) = 0
      intro n
      --> n : ℕ
      have ex : ∀ y : ℝ, HasSum (fun k : ℕ => y^k/k.factorial) (exp y) := fun y => by rw [Real.exp_eq_exp_ℝ]; /-> y : ℝ  ⊢ HasSum (fun k => y ^ k / ↑k.factorial) (NormedSpace.exp y) -/ exact NormedSpace.expSeries_div_hasSum_exp y
      have ec : ∀ y : ℂ, HasSum (fun k : ℕ => y^k/k.factorial) (Complex.exp y) := fun y => by rw [Complex.exp_eq_exp_ℂ]; /-> y : ℂ  ⊢ HasSum (fun k => y ^ k / ↑k.factorial) (NormedSpace.exp y) -/ exact NormedSpace.expSeries_div_hasSum_exp y
      refine (hasSum_integral_of_dominated_convergence (F := fun (k : ℕ) x => (d*Complex.I)^k/k.factorial*((w x : ℂ)*(l x)^(n+k)*Complex.exp ((j*d*l x : ℝ)*Complex.I)))
        (fun k x => |w x| * |l x|^n*((e*|l x|)^k/k.factorial)) (fun k => ?_) (fun k => .of_forall fun x => ?_) (.of_forall fun x => ((ex _).mul_left _).summable) ?_ (.of_forall fun x => ?_)).unique ?_
      --> k : ℕ
      --> ⊢ AEStronglyMeasurable (fun x => (↑d * Complex.I) ^ k / ↑k.factorial * (↑(w x) * ↑(l x) ^ (n + k) * Complex.exp (↑(↑j * d * l x) * Complex.I))) volume
      · exact ((mc.mul (Continuous.aestronglyMeasurable (by fun_prop))).mul (Continuous.aestronglyMeasurable (by fun_prop))).const_mul _
      --> k : ℕ;  x : E3
      --> ⊢ ‖(↑d * Complex.I) ^ k / ↑k.factorial * (↑(w x) * ↑(l x) ^ (n + k) * Complex.exp (↑(↑j * d * l x) * Complex.I))‖ ≤ |w x| * |l x| ^ n * ((e * |l x|) ^ k / ↑k.factorial)
      · calc _ = |w x| * |l x|^n*((d*|l x|)^k/k.factorial) := by
              simp only [norm_mul, Complex.norm_exp_ofReal_mul_I]; simp [abs_of_pos d0]; /-> ⊢ d ^ k / ↑k.factorial * (|w x| * |l x| ^ (n + k)) = |w x| * |l x| ^ n * ((d * |l x|) ^ k / ↑k.factorial) -/ ring
          _ ≤ _ := by gcongr
      --> ⊢ Integrable (fun a => ∑' (n_1 : ℕ), |w a| * |l a| ^ n * ((e * |l a|) ^ n_1 / ↑n_1.factorial)) volume
      · simpa only [tsum_mul_left, (ex _).tsum_eq] using hi n
      --> x : E3
      --> ⊢ HasSum (fun n_1 => (↑d * Complex.I) ^ n_1 / ↑n_1.factorial * (↑(w x) * ↑(l x) ^ (n + n_1) * Complex.exp (↑(↑j * d * l x) * Complex.I))) (↑(w x) * ↑(l x) ^ n * …)
      · convert (ec (d*l x*Complex.I)).mul_left ((w x : ℂ)*(l x)^n*Complex.exp ((j*d*l x : ℝ)*Complex.I)) using 1
        --> ⊢ Complex.instNormedAddCommGroup.toAddCommMonoid = Complex.instNonUnitalCommRing.toNonUnitalNonAssocCommRing.toNonUnitalNonAssocSemiring.toAddCommMonoid
        all_goals first | rfl | (ext k; ring1) | (rw [mul_assoc _ (Complex.exp _), ← Complex.exp_add]; push_cast; ring_nf)
      --> ⊢ HasSum (fun n_1 => ∫ (a : E3), (↑d * Complex.I) ^ n_1 / ↑n_1.factorial * (↑(w a) * ↑(l a) ^ (n + n_1) * Complex.exp (↑(↑j * d * l a) * Complex.I))) 0
      · simp only [integral_const_mul, ih, mul_zero]; /-> ⊢ HasSum (fun n => 0) 0 -/ exact hasSum_zero
  have := this (N+1) 0
  --> this : ∫ (x : E3), ↑(w x) * ↑(l x) ^ 0 * Complex.exp (↑(↑(N + 1) * d * l x) * Complex.I) = 0
  rw [show ((N+1:ℕ):ℝ)*d = 1 by rw [hd]; push_cast; field_simp] at this
  --> this : ∫ (x : E3), ↑(w x) * ↑(l x) ^ 0 * Complex.exp (↑(1 * l x) * Complex.I) = 0
  simpa using this
lemma four0 (w : E3 → ℝ) (hw : Integrable w) (h : ∀ t : E3, ∫ x, (w x : ℂ)*Complex.exp (⟪x,t⟫*Complex.I) = 0) : ∀ᵐ x, w x = 0 := by
  have hn : Integrable fun x => -w x := hw.neg
  have := isFiniteMeasure_withDensity_ofReal hw.2
  --> this : IsFiniteMeasure (volume.withDensity fun x => ENNReal.ofReal (w x))
  have := isFiniteMeasure_withDensity_ofReal hn.2
  --> this : IsFiniteMeasure (volume.withDensity fun x => ENNReal.ofReal (-w x))
  have e : volume.withDensity (fun x => ENNReal.ofReal (w x)) = volume.withDensity (fun x => ENNReal.ofReal (-w x)) := by
    apply Measure.ext_of_charFun; ext t
    --> t : E3  ⊢ charFun … t = charFun (volume.withDensity fun x => ENNReal.ofReal (-w x)) t
    have i : ∀ f : E3 → ℝ, Integrable f → Integrable fun x => (ENNReal.ofReal (f x)).toReal • Complex.exp (⟪x,t⟫*Complex.I) := fun f hf =>
      hf.pos_part.smul_bdd 1 (Continuous.aestronglyMeasurable (by fun_prop)) (.of_forall fun x => (Complex.norm_exp_ofReal_mul_I _).le)
    rw [charFun_apply, charFun_apply, integral_withDensity_eq_integral_toReal_smul₀ hw.aemeasurable.ennreal_ofReal (by simp), integral_withDensity_eq_integral_toReal_smul₀ hn.aemeasurable.ennreal_ofReal (by simp), ← sub_eq_zero, ← integral_sub (i _ hw) (i _ hn), ← h t]
    --> ⊢ ∫ (a : E3), (ENNReal.ofReal (w a)).toReal • Complex.exp (↑⟪a, t⟫ * Complex.I) - (ENNReal.ofReal (-w a)).toReal • Complex.exp (↑⟪a, t⟫ * Complex.I) ∂volume = ∫ (x : E3), ↑(w x) * Complex.exp (↑⟪x, t⟫ * Complex.I)
    congr 1; ext x; rw [← sub_smul, ENNReal.toReal_ofReal', ENNReal.toReal_ofReal', max_zero_sub_max_neg_zero_eq_self]; /-> x : E3  ⊢ w x • Complex.exp (↑⟪x, t⟫ * Complex.I) = ↑(w x) * Complex.exp (↑⟪x, t⟫ * Complex.I) -/ rfl
  filter_upwards [(withDensity_eq_iff_of_sigmaFinite hw.aemeasurable.ennreal_ofReal hn.aemeasurable.ennreal_ofReal).1 e] with x hx
  --> x : E3;  hx : ENNReal.ofReal (w x) = ENNReal.ofReal (-w x)
  have := congrArg ENNReal.toReal hx
  --> this : (ENNReal.ofReal (w x)).toReal = (ENNReal.ofReal (-w x)).toReal
  simp only [ENNReal.toReal_ofReal'] at this; /-> this : max (w x) 0 = max (-w x) 0 -/ grind
def Mon (a b c : ℕ) (x : E3) : ℝ := X3 0 x^a*X3 1 x^b*X3 2 x^c
@[fun_prop] lemma Tem.mon (a b c) : Tem (Mon a b c) := by unfold Mon; /-> ⊢ Tem fun x => X3 0 x ^ a * X3 1 x ^ b * X3 2 x ^ c -/ fun_prop
lemma complete (u : E3 → ℝ) (k : ℝ) (hk : 0 < k) (hi : ∀ f, Dec f → Integrable fun x => u x*f x)
    (h : ∀ a b c, ∫ x, u x*(Mon a b c x*exp (-k*‖x‖)) = 0) : ∀ᵐ x, u x = 0 := by
  have i0 := hi _ (Dec.ex hk)
  --> i0 : Integrable (fun x => u x * rexp (-k * ‖x‖)) volume
  refine (four0 _ i0 fun t => ?_).mono fun x hx => by simpa using hx
  --> t : E3  ⊢ ∫ (x : E3), ↑(u x * rexp (-k * ‖x‖)) * Complex.exp (↑⟪x, t⟫ * Complex.I) = 0
  have A : ∀ n a b c : ℕ, HI (fun x => u x*(Mon a b c x*exp (-k*‖x‖))*⟪x,t⟫^n) 0 := by
    intro n; induction n with
    --> ⊢ ∀ (a b c : ℕ), HI (fun x => u x * (Mon a b c x * rexp (-k * ‖x‖)) * ⟪x, t⟫ ^ 0) 0
    | zero => intro a b c; /-> a b c : ℕ -/ exact HI.cg ⟨hi _ ((Dec.ex hk).mul (.mon a b c)), h a b c⟩ (by simp) rfl
    | succ n ih =>
      --> n : ℕ;  ih : ∀ (a b c : ℕ), HI (fun x => u x * (Mon a b c x * rexp (-k * ‖x‖)) * ⟪x, t⟫ ^ n) 0
      --> ⊢ ∀ (a b c : ℕ), HI (fun x => u x * (Mon a b c x * rexp (-k * ‖x‖)) * ⟪x, t⟫ ^ (n + 1)) 0
      intro a b c
      --> a b c : ℕ
      refine ((((ih (a+1) b c).mul (t 0)).add ((ih a (b+1) c).mul (t 1))).add ((ih a b (c+1)).mul (t 2))).cg (fun x => ?_) (by simp)
      --> x : E3
      --> ⊢ … = t.ofLp 0 * (u x * (Mon (a + 1) b c x * rexp (-k * ‖x‖)) * ⟪x, t⟫ ^ n) + t.ofLp 1 * (u x * (Mon a (b + 1) c x * rexp (-k * ‖x‖)) * ⟪x, t⟫ ^ n) + t.ofLp 2 * (u x * (Mon a b (c + 1) x * rexp (-k * ‖x‖)) * ⟪x, t⟫ ^ n)
      rw [pow_succ]; generalize ⟪x,t⟫^n = z; simp [Mon, X3, PiLp.inner_apply, Fin.sum_univ_three]; /-> z : ℝ  ⊢ (long) -/ ring
  refine mom0 _ (fun x => ⟪x,t⟫) (k/2/(‖t‖+1)) (by positivity) i0.1 (by fun_prop) (fun n => ?_) fun n => by simpa [Mon] using (A n 0 0 0).2
  --> n : ℕ
  --> ⊢ Integrable (fun x => |u x * rexp (-k * ‖x‖)| * |⟪x, t⟫| ^ n * rexp (k / 2 / (‖t‖ + 1) * |⟪x, t⟫|)) volume
  have d : Dec fun x : E3 => exp (-k*‖x‖)*exp (k/2/(‖t‖+1)*|⟪x,t⟫|) := ⟨by fun_prop, k/2, by positivity, 1, fun x => by
    --> x : E3
    --> ⊢ |(fun x => rexp (-k * ‖x‖) * rexp (k / 2 / (‖t‖ + 1) * |⟪x, t⟫|)) x| ≤ 1 * rexp (-(k / 2) * ‖x‖)
    beta_reduce; rw [← exp_add, abs_exp, one_mul, exp_le_exp]
    --> ⊢ -k * ‖x‖ + k / 2 / (‖t‖ + 1) * |⟪x, t⟫| ≤ -(k / 2) * ‖x‖
    have : k/2/(‖t‖+1)*|⟪x,t⟫| ≤ k/2*‖x‖ := by field_simp; /-> ⊢ |⟪x, t⟫| ≤ (‖t‖ + 1) * ‖x‖ -/ linarith [abs_real_inner_le_norm x t, norm_nonneg x]
    linarith⟩
  refine (hi _ (d.mul ((Tem.lin (f := fun x => ⟪x,t⟫) (by fun_prop) 0 ‖t‖ fun x => by linarith [abs_real_inner_le_norm x t]).pow n))).abs.congr (.of_forall fun x => ?_)
  --> x : E3
  --> ⊢ (fun a => |u a * (⟪a, t⟫ ^ n * (rexp (-k * ‖a‖) * rexp (k / 2 / (‖t‖ + 1) * |⟪a, t⟫|)))|) x = … x
  simp only [abs_mul, abs_pow, abs_exp]; /-> ⊢ |u x| * (|⟪x, t⟫| ^ n * (rexp (-k * ‖x‖) * rexp (k / 2 / (‖t‖ + 1) * |⟪x, t⟫|))) = |u x| * rexp (-k * ‖x‖) * |⟪x, t⟫| ^ n * rexp (k / 2 / (‖t‖ + 1) * |⟪x, t⟫|) -/ ring
lemma sturm (a : BF) (I : JS →ₗ[ℝ] L2) (V : ℕ → Submodule ℝ JS) (l : ℝ) (hl : 0 < l) (fd : ∀ d, FiniteDimensional ℝ (V d)) (mo : Monotone V)
    (sy : ∀ p q, a p q = a q p) (po : ∀ p, 0 ≤ a p p)
    (tr : ∀ d, ∀ f ∈ V (d+1), ∃ g ∈ V d, ∀ q, a f q = l*(d+1)*⟪I f, I q⟫+⟪I g, I q⟫)
    (de : ∀ u : L2, (∀ d, ∀ f ∈ V d, ⟪I f, u⟫ = 0) → u = 0) (q : JS) (hq : ∀ f ∈ V 3, ⟪I f, I q⟫ = 0) : 4*l*⟪I q, I q⟫ ≤ a q q := by
  have A : ∀ d ≥ 3, ∃ r, q-r ∈ V d ∧ (∀ f ∈ V d, ⟪I f, I r⟫ = 0) ∧ a r r-4*l*⟪I r, I r⟫ ≤ a q q-4*l*⟪I q, I q⟫ := by
    intro d hd; induction d, hd using Nat.le_induction with
    --> d : ℕ
    --> ⊢ ∃ r, q - r ∈ V 3 ∧ (∀ f ∈ V 3, ⟪I f, I r⟫ = 0) ∧ (a r) r - 4 * l * ⟪I r, I r⟫ ≤ (a q) q - 4 * l * ⟪I q, I q⟫
    | base => exact ⟨q, by simp, hq, le_rfl⟩
    | succ d hd ih =>
      --> d✝ d : ℕ;  hd : 3 ≤ d
      --> ih : ∃ r, q - r ∈ V d ∧ (∀ f ∈ V d, ⟪I f, I r⟫ = 0) ∧ (a r) r - 4 * l * ⟪I r, I r⟫ ≤ (a q) q - 4 * l * ⟪I q, I q⟫
      --> ⊢ ∃ r, q - r ∈ V (d + 1) ∧ (∀ f ∈ V (d + 1), ⟪I f, I r⟫ = 0) ∧ …
      obtain ⟨r, r1, r2, r3⟩ := ih
      --> r : ↥JS;  r1 : q - r ∈ V d;  r2 : ∀ f ∈ V d, ⟪I f, I r⟫ = 0
      --> r3 : (a r) r - 4 * l * ⟪I r, I r⟫ ≤ (a q) q - 4 * l * ⟪I q, I q⟫
      obtain ⟨_, ⟨p, hp, rfl⟩, o⟩ := Submodule.HasOrthogonalProjection.exists_orthogonal (K := (V (d+1)).map I) (I r)
      --> p : ↥JS;  hp : p ∈ ↑(V (d + 1));  o : I r - I p ∈ (Submodule.map I (V (d + 1)))ᗮ
      have o' : ∀ f ∈ V (d+1), ⟪I f, I (r-p)⟫ = 0 := fun f hf => by rw [map_sub]; /-> f : ↥JS;  hf : f ∈ V (d + 1)  ⊢ ⟪I f, I r - I p⟫ = 0 -/ exact o _ ⟨f, hf, rfl⟩
      refine ⟨r-p, by rw [← sub_add]; exact add_mem (mo d.le_succ r1) hp, o', le_trans ?_ r3⟩
      --> ⊢ (a (r - p)) (r - p) - 4 * l * ⟪I (r - p), I (r - p)⟫ ≤ (a r) r - 4 * l * ⟪I r, I r⟫
      obtain ⟨g, hg, e⟩ := tr d p hp
      --> g : ↥JS;  hg : g ∈ V d;  e : ∀ (q : ↥JS), (a p) q = l * (↑d + 1) * ⟪I p, I q⟫ + ⟪I g, I q⟫
      have h1 := o' p hp; have h2 := o' g (mo d.le_succ hg); have h3 := r2 g hg
      --> h1 : ⟪I p, I (r - p)⟫ = 0;  h2 : ⟪I g, I (r - p)⟫ = 0;  h3 : ⟪I g, I r⟫ = 0
      simp only [map_sub, inner_sub_right, inner_sub_left, LinearMap.sub_apply] at h1 h2 ⊢
      --> h1 : ⟪I p, I r⟫ - ⟪I p, I p⟫ = 0;  h2 : ⟪I g, I r⟫ - ⟪I g, I p⟫ = 0
      --> ⊢ (a r) r - (a p) r - ((a r) p - (a p) p) - 4 * l * (⟪I r, I r⟫ - ⟪I p, I r⟫ - (⟪I r, I p⟫ - ⟪I p, I p⟫)) ≤ (a r) r - 4 * l * ⟪I r, I r⟫
      rw [sy r p, e r, e p, real_inner_comm (I p) (I r), sub_eq_zero.1 h1]
      --> ⊢ (a r) r - (l * (↑d + 1) * ⟪I p, I p⟫ + ⟪I g, I r⟫) - (l * (↑d + 1) * ⟪I p, I p⟫ + ⟪I g, I r⟫ - (l * (↑d + 1) * ⟪I p, I p⟫ + ⟪I g, I p⟫)) - 4 * l * (⟪I r, I r⟫ - ⟪I p, I p⟫ - (⟪I p, I p⟫ - ⟪I p, I p⟫)) ≤ (a r) r - 4 * l * ⟪I r, I r⟫
      have : (3:ℝ) ≤ d := by exact_mod_cast hd
      nlinarith [mul_nonneg hl.le (real_inner_self_nonneg (x := I p))]
  have B : ((⨆ d, V d).map I).topologicalClosure = ⊤ := by
    rw [Submodule.topologicalClosure_eq_top_iff, Submodule.eq_bot_iff]
    --> ⊢ ∀ x ∈ (Submodule.map I (⨆ d, V d))ᗮ, x = 0
    exact fun u hu => de u fun d f hf => hu _ ⟨f, Submodule.mem_iSup_of_mem d hf, rfl⟩
  have C := closure_minimal (s := ((⨆ d, V d).map I : Set L2)) (t := {u | 4*l*⟪I q, I q⟫ ≤ a q q+4*l*‖I q-u‖^2}) (by
    --> ⊢ ↑(Submodule.map I (⨆ d, V d)) ⊆ {u | 4 * l * ⟪I q, I q⟫ ≤ (a q) q + 4 * l * ‖I q - u‖ ^ 2}
    rintro _ ⟨f, hf, rfl⟩
    --> f : ↥JS;  hf : f ∈ ↑(⨆ d, V d)  ⊢ I f ∈ {u | 4 * l * ⟪I q, I q⟫ ≤ (a q) q + 4 * l * ‖I q - u‖ ^ 2}
    obtain ⟨d, hd⟩ := (Submodule.mem_iSup_of_directed V mo.directed_le).1 hf
    --> d : ℕ;  hd : f ∈ V d
    obtain ⟨r, r1, r2, r3⟩ := A (d+3) (by omega)
    --> r : ↥JS;  r1 : q - r ∈ V (d + 3);  r2 : ∀ f ∈ V (d + 3), ⟪I f, I r⟫ = 0
    --> r3 : (a r) r - 4 * l * ⟪I r, I r⟫ ≤ (a q) q - 4 * l * ⟪I q, I q⟫
    show _ ≤ _+_*‖I q-I f‖^2
    --> ⊢ 4 * l * ⟪I q, I q⟫ ≤ (a q) q + 4 * l * ‖I q - I f‖ ^ 2
    rw [show I q-I f = I (q-r-f)+I r by simp only [map_sub]; abel, norm_add_sq_real, r2 _ (sub_mem r1 (mo (by omega) hd)), ← real_inner_self_eq_norm_sq (I r)]
    --> ⊢ 4 * l * ⟪I q, I q⟫ ≤ (a q) q + 4 * l * (‖I (q - r - f)‖ ^ 2 + 2 * 0 + ⟪I r, I r⟫)
    linarith [po r, mul_nonneg hl.le (sq_nonneg ‖I (q-r-f)‖)]) (isClosed_le (by fun_prop) (by fun_prop)) (show I q ∈ ((⨆ d, V d).map I).topologicalClosure by rw [B]; /-> ⊢ I q ∈ ⊤ -/ trivial)
  --> C : I q ∈ {u | 4 * l * ⟪I q, I q⟫ ≤ (a q) q + 4 * l * ‖I q - u‖ ^ 2}
  simpa using C
def M1 (a b c : ℕ) (k : Fin 3) (x : E3) : ℝ := if k = 0 then a*Mon (a-1) b c x else if k = 1 then b*Mon a (b-1) c x else c*Mon a b (c-1) x
def M2 (a b c : ℕ) (k : Fin 3) (x : E3) : ℝ := if k = 0 then a*M1 (a-1) b c k x else if k = 1 then b*M1 a (b-1) c k x else c*M1 a b (c-1) k x
@[fun_prop] lemma Tem.m1 (a b c k) : Tem (M1 a b c k) := by unfold M1; /-> ⊢ Tem fun x => if k = 0 then ↑a * Mon (a - 1) b c x else if k = 1 then ↑b * Mon a (b - 1) c x else ↑c * Mon a b (c - 1) x -/ split_ifs <;> fun_prop
@[fun_prop] lemma Tem.m2 (a b c k) : Tem (M2 a b c k) := by unfold M2; split_ifs <;> fun_prop
lemma LD.mon (a b c k x) : LD k (Mon a b c) (M1 a b c k x) x :=
  ((((LD.co 0).comp (hasDerivAt_pow a _)).mul ((LD.co 1).comp (hasDerivAt_pow b _))).mul ((LD.co 2).comp (hasDerivAt_pow c _))).cg (by fin_cases k <;> simp [M1, Mon] <;> ring)
lemma LD.m1 (a b c k x) : LD k (M1 a b c k) (M2 a b c k x) x := by
  unfold M2; conv => enter [2]; unfold M1
  --> ⊢ LD k (fun x => if k = 0 then ↑a * Mon (a - 1) b c x else if k = 1 then ↑b * Mon a (b - 1) c x else ↑c * Mon a b (c - 1) x) (if k = 0 then ↑a * M1 (a - 1) b c k x else if k = 1 then ↑b * M1 a (b - 1) c k x else ↑c * M1 a b (c - 1) k x) x
  split_ifs <;> exact HasDerivAt.const_mul _ (LD.mon ..)
def R0 (s : ℝ) (j : ℕ) (r : ℝ) := r^j*exp (-s*r)
def R1 (s : ℝ) (j : ℕ) (r : ℝ) := j*R0 s (j-1) r+(-s)*R0 s j r
def R2 (s : ℝ) (j : ℕ) (r : ℝ) := j*R1 s (j-1) r+(-s)*R1 s j r
lemma dR0 (s j r) : HasDerivAt (R0 s j) (R1 s j r) r := ((hasDerivAt_pow j r).mul ((hasDerivAt_id r).const_mul (-s)).exp).congr_deriv (by simp [R1, R0]; /-> ⊢ ↑j * r ^ (j - 1) * rexp (-(s * r)) + -(r ^ j * (rexp (-(s * r)) * s)) = ↑j * (r ^ (j - 1) * rexp (-(s * r))) + -(s * (r ^ j * rexp (-(s * r)))) -/ ring)
lemma dR1 (s j r) : HasDerivAt (R1 s j) (R2 s j r) r := ((dR0 ..).const_mul _).add ((dR0 ..).const_mul _)
lemma Dec.lr {f : E3 → ℝ} (h : Dec f) : MemLp (fun x => (√‖x‖)⁻¹*f x) 2 :=
  (memLp_two_iff_integrable_sq (Measurable.mul (by fun_prop) h.1).aestronglyMeasurable).2 ((h.mul h.tem).i1.congr (.of_forall fun x => by simp [mul_pow]; /-> ⊢ f x * f x / ‖x‖ = ‖x‖⁻¹ * f x ^ 2 -/ ring))
def Jr := Jw (fun x => (√‖x‖)⁻¹) fun p => p.2.1.lr
lemma rH (p q : JS) : HI (fun x => p.1.1 x*q.1.1 x/‖x‖) ⟪Jr p, Jr q⟫ := ⟨(q.2.1.mul p.2.1.tem).i1, by
  --> ⊢ ∫ (x : E3), (fun x => (↑p).1 x * (↑q).1 x / ‖x‖) x = ⟪Jr p, Jr q⟫
  refine Eq.trans ?_ (il p.2.1.lr q.2.1.lr).symm; congr 1; ext x; beta_reduce; rw [mul_mul_mul_comm, ← mul_inv, mul_self_sqrt (norm_nonneg _)]; /-> x : E3  ⊢ (↑p).1 x * (↑q).1 x / ‖x‖ = ‖x‖⁻¹ * ((↑p).1 x * (↑q).1 x) -/ ring⟩
section
variable {s : ℝ} (hs : 0 < s)
include hs
lemma DR0 (j) : Dec fun x : E3 => R0 s j ‖x‖ := (Dec.ex hs).mul (Tem.norm.pow j)
lemma DR1 (j) : Dec fun x : E3 => R1 s j ‖x‖ := ((DR0 hs _).mul (.const _)).add ((DR0 hs _).mul (.const _))
lemma DR2 (j) : Dec fun x : E3 => R2 s j ‖x‖ := ((DR1 hs _).mul (.const _)).add ((DR1 hs _).mul (.const _))
def SL (a b c j : ℕ) : JS := ⟨(fun x => Mon a b c x*R0 s j ‖x‖, fun k x => M1 a b c k x*R0 s j ‖x‖+Mon a b c x*nn k x*R1 s j ‖x‖),
  (DR0 hs j).mul (.mon ..), fun k => ⟨((DR0 hs j).mul (.m1 ..)).add ((DR1 hs j).mul (by fun_prop)), (eventually_cofinite_ne 0).mono fun x h =>
    ((LD.mon ..).mul ((LD.norm h).comp (dR0 ..))).cg (by dsimp; /-> ⊢ M1 a b c k x * R0 s j ‖x‖ + Mon a b c x * nn k x * R1 s j ‖x‖ = M1 a b c k x * R0 s j ‖x‖ + Mon a b c x * (R1 s j ‖x‖ * nn k x) -/ ring)⟩⟩
lemma SLeq (a b c j : ℕ) (q : JS) : kin (SL hs a b c j) q+s^2*⟪Jv (SL hs a b c j), Jv q⟫ = 2*s*(a+b+c+j+1)*⟪Jr (SL hs a b c j), Jr q⟫ -
    (a*(a-1:ℕ)*⟪Jr (SL hs (a-1-1) b c (j+1)), Jr q⟫+b*(b-1:ℕ)*⟪Jr (SL hs a (b-1-1) c (j+1)), Jr q⟫+c*(c-1:ℕ)*⟪Jr (SL hs a b (c-1-1) (j+1)), Jr q⟫+j*(j+1+2*(a+b+c))*⟪Jr (SL hs a b c (j-1)), Jr q⟫) := by
  have := lapH (SL hs a b c j) q (fun k x => (M2 a b c k x*R0 s j ‖x‖+2*M1 a b c k x*nn k x*R1 s j ‖x‖+Mon a b c x*nn k x^2*R2 s j ‖x‖)+Mon a b c x*(1-nn k x^2)*R1 s j ‖x‖/‖x‖)
    (fun k x h => (((LD.m1 ..).mul ((LD.norm h).comp (dR0 ..))).add (((LD.mon ..).mul (LD.n h)).mul ((LD.norm h).comp (dR1 ..)))).cg (by ring)) (fun k => by
      --> k : Fin 3
      --> ⊢ Integrable (fun x => (M2 a b c k x * R0 s j ‖x‖ + 2 * M1 a b c k x * nn k x * R1 s j ‖x‖ + Mon a b c x * nn k x ^ 2 * R2 s j ‖x‖ + Mon a b c x * (1 - nn k x ^ 2) * R1 s j ‖x‖ / ‖x‖) * (↑q).1 x) volume
      simp only [add_mul _ (_/_), div_mul_eq_mul_div]
      --> ⊢ Integrable (fun x => (… + …) * (↑q).1 x + … * (↑q).1 x / ‖x‖) volume
      exact (((((DR0 hs j).mul (by fun_prop)).add ((DR1 hs j).mul (by fun_prop))).add ((DR2 hs j).mul (by fun_prop))).ii q.2.1).1.add (q.2.1.mul ((DR1 hs j).mul (by fun_prop)).tem).i1)
  --> this : HI (fun x => (-∑ k, (M2 a b c k x * R0 s j ‖x‖ + 2 * M1 a b c k x * nn k x * R1 s j ‖x‖ + Mon a b c x * nn k x ^ 2 * R2 s j ‖x‖ + Mon a b c x * (1 - nn k x ^ 2) * R1 s j ‖x‖ / ‖x‖)) * (↑q).1 x) ((kin (SL hs a b c j)) q)
  refine (this.add ((ovH _ _).mul _)).eq (((rH _ _).mul _).sub (((((rH _ _).mul _).add ((rH _ _).mul _)).add ((rH _ _).mul _)).add ((rH _ _).mul _))) ((ane 0).mono fun x h => ?_)
  --> x : E3;  h : x ≠ 0  ⊢ (long)
  have r := norm_pos_iff.2 h
  --> r : 0 < ‖x‖  ⊢ (long)
  have e0 : M1 a b c 0 x*nn 0 x = a*Mon a b c x/‖x‖ := by cases a <;> simp [M1, Mon, nn, X3]; /-> this : HI (fun x => (-∑ k, (M2 (n✝ + 1) b c k x * R0 s j ‖x‖ + 2 * M1 (n✝ + 1) b c k x * nn k x * R1 s j ‖x‖ + Mon (n✝ + 1) b c x * nn k x ^ 2 * R2 s j ‖x‖ + Mon (n✝ + 1) b c x * (1 - nn k x ^ 2) * R1 s j ‖x‖ / ‖x‖)) * (↑q).1 x) ((kin (SL hs (n✝ + 1) b c j)) q)  ⊢ (↑n✝ + 1) * (x.ofLp 0 ^ n✝ * x.ofLp 1 ^ b * x.ofLp 2 ^ c) * (x.ofLp 0 / ‖x‖) = (↑n✝ + 1) * (x.ofLp 0 ^ (n✝ + 1) * x.ofLp 1 ^ b * x.ofLp 2 ^ c) / ‖x‖ -/ ring
  have e1 : M1 a b c 1 x*nn 1 x = b*Mon a b c x/‖x‖ := by cases b <;> simp [M1, Mon, nn, X3]; ring
  have e2 : M1 a b c 2 x*nn 2 x = c*Mon a b c x/‖x‖ := by cases c <;> simp [M1, Mon, nn, X3]; ring
  simp only [Fin.sum_univ_three, SL, mul_assoc (2:ℝ) (M1 _ _ _ _ _), e0, e1, e2, show nn 2 x^2 = 1-nn 0 x^2-nn 1 x^2 by linarith [nn1 h]]
  rcases j with _|_|j <;> simp [M2, M1, R0, R1, R2, -neg_mul] <;> field_simp <;> ring
lemma count0 (f : Fin 15 → JS) : ∃ c : Fin 15 → ℝ, c ≠ 0 ∧ ∀ q, q = ∑ i, c i • f i → 8*s*⟪Jr q, Jr q⟫ ≤ kin q q+s^2*⟪Jv q, Jv q⟫ := by
  let S : ℕ → Set JS := fun d => (fun p : ℕ×ℕ×ℕ×ℕ => SL hs p.1 p.2.1 p.2.2.1 p.2.2.2) '' {p | p.1+p.2.1+p.2.2.1+p.2.2.2 < d}
  let V := fun d => Submodule.span ℝ (S d)
  have me : ∀ d a b c j, a+b+c+j < d → SL hs a b c j ∈ V d := fun d a b c j h => Submodule.subset_span ⟨(a,b,c,j), h, rfl⟩
  let L : Finset (ℕ×ℕ×ℕ×ℕ) := (range 3 ×ˢ range 3 ×ˢ range 3 ×ˢ range 2).filter fun p => p.1+p.2.1+p.2.2.1+p.2.2.2 < 3
  obtain ⟨c, h1, i, h2⟩ := Fintype.not_linearIndependent_iff.1 (show ¬ LinearIndependent ℝ fun (i : Fin 15) (p : L) => ⟪Jr (SL hs p.1.1 p.1.2.1 p.1.2.2.1 p.1.2.2.2), Jr (f i)⟫ from fun h => by
    --> h : LinearIndependent ℝ fun i p => ⟪Jr (SL hs (↑p).1 (↑p).2.1 (↑p).2.2.1 (↑p).2.2.2), Jr (f i)⟫
    --> ⊢ False
    have := h.fintype_card_le_finrank
    --> this : Fintype.card (Fin 15) ≤ Module.finrank ℝ (↥L → ℝ)
    rw [Module.finrank_pi, Fintype.card_coe] at this; revert this; /-> ⊢ Fintype.card (Fin 15) ≤ #L → False -/ decide)
  --> c : Fin 15 → ℝ
  --> h1 : (∑ i, c i • fun p => ⟪Jr (SL hs (↑p).1 (↑p).2.1 (↑p).2.2.1 (↑p).2.2.2), Jr (f i)⟫) = 0
  --> i : Fin 15;  h2 : c i ≠ 0
  refine ⟨c, fun h => h2 (by simp [h]), fun q hq => ?_⟩
  --> q : ↥JS;  hq : q = ∑ i, c i • f i
  have o : ∀ a b c j, a+b+c+j < 3 → j < 2 → ⟪Jr (SL hs a b c j), Jr q⟫ = 0 := fun a b c j h k => by
    --> h1 : (∑ i, c✝ i • fun p => ⟪Jr (SL hs (↑p).1 (↑p).2.1 (↑p).2.2.1 (↑p).2.2.2), Jr (f i)⟫) = 0
    --> h2 : c✝ i ≠ 0;  hq : q = ∑ i, c✝ i • f i;  a b c j : ℕ;  h : a + b + c + j < 3;  k : j < 2
    --> ⊢ ⟪Jr (SL hs a b c j), Jr q⟫ = 0
    simpa [hq, inner_sum, inner_smul_right] using congrFun h1 ⟨(a,b,c,j), by simp only [L, mem_filter, mem_product, mem_range]; /-> ⊢ (a < 3 ∧ b < 3 ∧ c < 3 ∧ j < 2) ∧ a + b + c + j < 3 -/ omega⟩
  have ap : ∀ p q, (kin+s^2 • bf Jv Jv) p q = kin p q+s^2*⟪Jv p, Jv q⟫ := fun _ _ => rfl
  have := sturm (kin+s^2 • bf Jv Jv) Jr V (2*s) (by positivity) (fun d => FiniteDimensional.span_of_finite _ (((Set.finite_Iic (d,d,d,d)).subset fun p h => by
      --> d : ℕ;  p : ℕ × ℕ × ℕ × ℕ;  h : p ∈ {p | p.1 + p.2.1 + p.2.2.1 + p.2.2.2 < d}
      --> ⊢ p ∈ Set.Iic (d, d, d, d)
      simp [Prod.le_def] at h ⊢; omega).image _)) (fun a b h => Submodule.span_mono (Set.image_mono fun p k => lt_of_lt_of_le k h))
    (fun p q => by rw [ap, ap, kins, real_inner_comm]) (fun p => by simp only [ap, kina, real_inner_self_eq_norm_sq]; positivity) ?_ ?_ q ?_
  --> this : 4 * (2 * s) * ⟪Jr q, Jr q⟫ ≤ ((kin + s ^ 2 • bf Jv Jv) q) q
  · rw [ap] at this; /-> this : 4 * (2 * s) * ⟪Jr q, Jr q⟫ ≤ (kin q) q + s ^ 2 * ⟪Jv q, Jv q⟫ -/ linarith
  --> ⊢ ∀ (d : ℕ), ∀ f ∈ V (d + 1), ∃ g ∈ V d, ∀ (q : ↥JS), ((kin + s ^ 2 • bf Jv Jv) f) q = 2 * s * (↑d + 1) * ⟪Jr f, Jr q⟫ + ⟪Jr g, Jr q⟫
  · intro d f hf
    --> h1 : (∑ i, c i • fun p => ⟪Jr (SL hs (↑p).1 (↑p).2.1 (↑p).2.2.1 (↑p).2.2.2), Jr (f✝ i)⟫) = 0
    --> hq : q = ∑ i, c i • f✝ i;  d : ℕ;  f : ↥JS;  hf : f ∈ V (d + 1)
    induction hf using Submodule.span_induction with
    | mem f h =>
      --> h1 : (∑ i, c i • fun p => ⟪Jr (SL hs (↑p).1 (↑p).2.1 (↑p).2.2.1 (↑p).2.2.2), Jr (f✝¹ i)⟫) = 0
      --> hq : q = ∑ i, c i • f✝¹ i;  h : f ∈ S (d + 1)
      obtain ⟨⟨a,b,c,j⟩, (h : a+b+c+j < d+1), rfl⟩ := h
      --> h1 : (∑ i, c✝ i • fun p => ⟪Jr (SL hs (↑p).1 (↑p).2.1 (↑p).2.2.1 (↑p).2.2.2), Jr (f✝ i)⟫) = 0
      --> h2 : c✝ i ≠ 0;  hq : q = ∑ i, c✝ i • f✝ i;  a b c j : ℕ;  h : a + b + c + j < d + 1
      --> ⊢ ∃ g ∈ V d, ∀ (q : ↥JS), ((kin + s ^ 2 • bf Jv Jv) ((fun p => SL hs p.1 p.2.1 p.2.2.1 p.2.2.2) (a, b, c, j))) q = 2 * s * (↑d + 1) * ⟪Jr ((fun p => SL hs p.1 p.2.1 p.2.2.1 p.2.2.2) (a, b, c, j)), Jr q⟫ + ⟪Jr g, Jr q⟫
      have m2 : ∀ (z : ℝ) a b c j, (d ≤ a+b+c+j → z = 0) → z • SL hs a b c j ∈ V d := fun z a b c j h => by
        --> h1 : (∑ i, c✝¹ i • fun p => ⟪Jr (SL hs (↑p).1 (↑p).2.1 (↑p).2.2.1 (↑p).2.2.2), Jr (f✝ i)⟫) = 0
        --> h2 : c✝¹ i ≠ 0;  hq : q = ∑ i, c✝¹ i • f✝ i;  h✝ : a✝ + b✝ + c✝ + j✝ < d + 1;  z : ℝ
        --> h : d ≤ a + b + c + j → z = 0  ⊢ z • SL hs a b c j ∈ V d
        rcases lt_or_ge (a+b+c+j) d with k|k
        --> k : a + b + c + j < d
        exacts [Submodule.smul_mem _ _ (me _ _ _ _ _ k), by simp [h k]]
      refine ⟨_, sub_mem (m2 (2*s*(a+b+c+j-d)) a b c j ?_) (add_mem (add_mem (add_mem (m2 (a*(a-1:ℕ)) (a-1-1) b c (j+1) ?_) (m2 (b*(b-1:ℕ)) a (b-1-1) c (j+1) ?_)) (m2 (c*(c-1:ℕ)) a b (c-1-1) (j+1) ?_)) (m2 (j*(j+1+2*(a+b+c))) a b c (j-1) ?_)), ?_⟩ <;> intro k
      --> k : d ≤ a + b + c + j  ⊢ 2 * s * (↑a + ↑b + ↑c + ↑j - ↑d) = 0
      · simp [show d = a+b+c+j by omega]
      --> k : d ≤ a - 1 - 1 + b + c + (j + 1)  ⊢ ↑a * ↑(a - 1) = 0
      · simp; /-> ⊢ a = 0 ∨ a - 1 = 0 -/ omega
      --> k : d ≤ a + (b - 1 - 1) + c + (j + 1)  ⊢ ↑b * ↑(b - 1) = 0
      · simp; /-> ⊢ b = 0 ∨ b - 1 = 0 -/ omega
      --> k : d ≤ a + b + (c - 1 - 1) + (j + 1)  ⊢ ↑c * ↑(c - 1) = 0
      · simp; /-> ⊢ c = 0 ∨ c - 1 = 0 -/ omega
      --> k : d ≤ a + b + c + (j - 1)  ⊢ ↑j * (↑j + 1 + 2 * (↑a + ↑b + ↑c)) = 0
      · simp [show j = 0 by omega]
      --> k : ↥JS
      --> ⊢ … k = 2 * s * (↑d + 1) * ⟪…, Jr k⟫ + ⟪Jr ((2 * s * (↑a + ↑b + ↑c + ↑j - ↑d)) • SL hs a b c j - ((↑a * ↑(a - 1)) • SL hs (a - 1 - 1) b c (j + 1) + (↑b * ↑(b - 1)) • SL hs a (b - 1 - 1) c (j + 1) + (↑c * ↑(c - 1)) • SL hs a b (c - 1 - 1) (j + 1) + (↑j * (↑j + 1 + 2 * (↑a + ↑b + ↑c))) • SL hs a b c (j - 1))), Jr k⟫
      · rw [ap, SLeq]; simp only [map_add, map_sub, map_smul, inner_add_left, inner_sub_left, real_inner_smul_left]; ring
    --> ⊢ ∃ g ∈ V d, ∀ (q : ↥JS), ((kin + s ^ 2 • bf Jv Jv) 0) q = 2 * s * (↑d + 1) * ⟪Jr 0, Jr q⟫ + ⟪Jr g, Jr q⟫
    | zero => exact ⟨0, zero_mem _, by simp⟩
    | add x y _ _ a b =>
      --> x y : ↥JS;  hx✝ : x ∈ Submodule.span ℝ (S (d + 1));  hy✝ : y ∈ Submodule.span ℝ (S (d + 1))
      --> a : ∃ g ∈ V d, ∀ (q : ↥JS), ((kin + s ^ 2 • bf Jv Jv) x) q = 2 * s * (↑d + 1) * ⟪Jr x, Jr q⟫ + ⟪Jr g, Jr q⟫
      --> b : ∃ g ∈ V d, ∀ (q : ↥JS), ((kin + s ^ 2 • bf Jv Jv) y) q = 2 * s * (↑d + 1) * ⟪Jr y, Jr q⟫ + ⟪Jr g, Jr q⟫
      --> ⊢ ∃ g ∈ V d, ∀ (q : ↥JS), ((kin + s ^ 2 • bf Jv Jv) (x + y)) q = 2 * s * (↑d + 1) * ⟪Jr (x + y), Jr q⟫ + ⟪Jr g, Jr q⟫
      obtain ⟨g, g1, g2⟩ := a; obtain ⟨h, k1, k2⟩ := b
      --> g : ↥JS;  g1 : g ∈ V d
      --> g2 : ∀ (q : ↥JS), ((kin + s ^ 2 • bf Jv Jv) x) q = 2 * s * (↑d + 1) * ⟪Jr x, Jr q⟫ + ⟪Jr g, Jr q⟫
      --> h : ↥JS;  k1 : h ∈ V d
      --> k2 : ∀ (q : ↥JS), ((kin + s ^ 2 • bf Jv Jv) y) q = 2 * s * (↑d + 1) * ⟪Jr y, Jr q⟫ + ⟪Jr h, Jr q⟫
      exact ⟨g+h, add_mem g1 k1, fun q => by rw [LinearMap.map_add₂, g2, k2]; simp only [map_add, inner_add_left]; /-> hq : q✝ = ∑ i, c i • f✝ i;  o : ∀ (a b c j : ℕ), a + b + c + j < 3 → j < 2 → ⟪Jr (SL hs a b c j), Jr q✝⟫ = 0  ⊢ 2 * s * (↑d + 1) * ⟪Jr x, Jr q⟫ + ⟪Jr g, Jr q⟫ + (2 * s * (↑d + 1) * ⟪Jr y, Jr q⟫ + ⟪Jr h, Jr q⟫) = 2 * s * (↑d + 1) * (⟪Jr x, Jr q⟫ + ⟪Jr y, Jr q⟫) + (⟪Jr g, Jr q⟫ + ⟪Jr h, Jr q⟫) -/ ring⟩
    | smul z x _ a =>
      --> z : ℝ;  x : ↥JS;  hx✝ : x ∈ Submodule.span ℝ (S (d + 1))
      --> a : ∃ g ∈ V d, ∀ (q : ↥JS), ((kin + s ^ 2 • bf Jv Jv) x) q = 2 * s * (↑d + 1) * ⟪Jr x, Jr q⟫ + ⟪Jr g, Jr q⟫
      --> ⊢ ∃ g ∈ V d, ∀ (q : ↥JS), ((kin + s ^ 2 • bf Jv Jv) (z • x)) q = 2 * s * (↑d + 1) * ⟪Jr (z • x), Jr q⟫ + ⟪Jr g, Jr q⟫
      obtain ⟨g, g1, g2⟩ := a
      --> g : ↥JS;  g1 : g ∈ V d
      --> g2 : ∀ (q : ↥JS), ((kin + s ^ 2 • bf Jv Jv) x) q = 2 * s * (↑d + 1) * ⟪Jr x, Jr q⟫ + ⟪Jr g, Jr q⟫
      exact ⟨z • g, Submodule.smul_mem _ _ g1, fun q => by rw [LinearMap.map_smul₂, g2]; simp only [map_smul, real_inner_smul_left, smul_eq_mul]; /-> hq : q✝ = ∑ i, c i • f✝ i;  o : ∀ (a b c j : ℕ), a + b + c + j < 3 → j < 2 → ⟪Jr (SL hs a b c j), Jr q✝⟫ = 0  ⊢ z * (2 * s * (↑d + 1) * ⟪Jr x, Jr q⟫ + ⟪Jr g, Jr q⟫) = 2 * s * (↑d + 1) * (z * ⟪Jr x, Jr q⟫) + z * ⟪Jr g, Jr q⟫ -/ ring⟩
  --> ⊢ ∀ (u : ↥L2), (∀ (d : ℕ), ∀ f ∈ V d, ⟪Jr f, u⟫ = 0) → u = 0
  · intro u hu
    --> u : ↥L2;  hu : ∀ (d : ℕ), ∀ f ∈ V d, ⟪Jr f, u⟫ = 0
    rw [Lp.eq_zero_iff_ae_eq_zero]
    --> ⊢ ↑↑u =ᵐ[volume] 0
    filter_upwards [ane 0, complete (fun x => u x*(√‖x‖)⁻¹) s hs (fun f hf => by simp only [mul_assoc]; exact (Lp.memLp u).integrable_mul hf.lr) fun a b c => by
      --> h1 : (∑ i, c✝ i • fun p => ⟪Jr (SL hs (↑p).1 (↑p).2.1 (↑p).2.2.1 (↑p).2.2.2), Jr (f i)⟫) = 0
      --> h2 : c✝ i ≠ 0;  hq : q = ∑ i, c✝ i • f i;  a b c : ℕ
      --> ⊢ ∫ (x : E3), ↑↑u x * (√‖x‖)⁻¹ * (Mon a b c x * rexp (-s * ‖x‖)) = 0
      have := hu _ _ (me _ a b c 0 (Nat.lt_succ_self _))
      --> this : ⟪Jr (SL hs a b c 0), u⟫ = 0
      rw [real_inner_comm] at this
      --> this : ⟪u, Jr (SL hs a b c 0)⟫ = 0
      simpa [SL, R0, mul_assoc] using (il2 u (SL hs a b c 0).2.1.lr).symm.trans this] with x a b
    --> x : E3;  a : x ≠ 0;  b : ↑↑u x * (√‖x‖)⁻¹ = 0  ⊢ ↑↑u x = 0 x
    simpa [a] using b
  --> ⊢ ∀ f ∈ V 3, ⟪Jr f, Jr q⟫ = 0
  · intro f hf
    --> h1 : (∑ i, c i • fun p => ⟪Jr (SL hs (↑p).1 (↑p).2.1 (↑p).2.2.1 (↑p).2.2.2), Jr (f✝ i)⟫) = 0
    --> hq : q = ∑ i, c i • f✝ i;  f : ↥JS;  hf : f ∈ V 3
    induction hf using Submodule.span_induction with
    | mem f h =>
      --> h1 : (∑ i, c i • fun p => ⟪Jr (SL hs (↑p).1 (↑p).2.1 (↑p).2.2.1 (↑p).2.2.2), Jr (f✝¹ i)⟫) = 0
      --> hq : q = ∑ i, c i • f✝¹ i;  h : f ∈ S 3
      obtain ⟨⟨a,b,c,j⟩, (h : a+b+c+j < 3), rfl⟩ := h
      --> h1 : (∑ i, c✝ i • fun p => ⟪Jr (SL hs (↑p).1 (↑p).2.1 (↑p).2.2.1 (↑p).2.2.2), Jr (f✝ i)⟫) = 0
      --> h2 : c✝ i ≠ 0;  hq : q = ∑ i, c✝ i • f✝ i;  a b c j : ℕ;  h : a + b + c + j < 3
      --> ⊢ ⟪Jr ((fun p => SL hs p.1 p.2.1 p.2.2.1 p.2.2.2) (a, b, c, j)), Jr q⟫ = 0
      by_cases k : j < 2
      --> k : j < 2
      · exact o _ _ _ _ h k
      --> k : ¬j < 2
      obtain ⟨rfl, rfl, rfl, rfl⟩ : a = 0 ∧ b = 0 ∧ c = 0 ∧ j = 2 := by omega
      --> ⊢ ⟪Jr ((fun p => SL hs p.1 p.2.1 p.2.2.1 p.2.2.2) (0, 0, 0, 2)), Jr q⟫ = 0
      refine ((rH _ q).eq (((rH (SL hs 2 0 0 0) q).add (rH (SL hs 0 2 0 0) q)).add (rH (SL hs 0 0 2 0) q)) (.of_forall fun x => ?_)).trans (by simp [o])
      --> x : E3
      --> ⊢ (↑…).1 x * (↑q).1 x / ‖x‖ = (↑(SL hs 2 0 0 0)).1 x * (↑q).1 x / ‖x‖ + (↑(SL hs 0 2 0 0)).1 x * (↑q).1 x / ‖x‖ + (↑(SL hs 0 0 2 0)).1 x * (↑q).1 x / ‖x‖
      simp only [SL, Mon, R0, X3, nsq]; /-> ⊢ x.ofLp 0 ^ 0 * x.ofLp 1 ^ 0 * x.ofLp 2 ^ 0 * ((x.ofLp 0 ^ 2 + x.ofLp 1 ^ 2 + x.ofLp 2 ^ 2) * rexp (-s * ‖x‖)) * (↑q).1 x / ‖x‖ = x.ofLp 0 ^ 2 * x.ofLp 1 ^ 0 * x.ofLp 2 ^ 0 * (‖x‖ ^ 0 * rexp (-s * ‖x‖)) * (↑q).1 x / ‖x‖ + x.ofLp 0 ^ 0 * x.ofLp 1 ^ 2 * x.ofLp 2 ^ 0 * (‖x‖ ^ 0 * rexp (-s * ‖x‖)) * (↑q).1 x / ‖x‖ + x.ofLp 0 ^ 0 * x.ofLp 1 ^ 0 * x.ofLp 2 ^ 2 * (‖x‖ ^ 0 * rexp (-s * ‖x‖)) * (↑q).1 x / ‖x‖ -/ ring
    --> ⊢ ⟪Jr 0, Jr q⟫ = 0
    | zero => simp
    --> x y : ↥JS;  hx✝ : x ∈ Submodule.span ℝ (S 3);  hy✝ : y ∈ Submodule.span ℝ (S 3);  a : ⟪Jr x, Jr q⟫ = 0
    --> b : ⟪Jr y, Jr q⟫ = 0  ⊢ ⟪Jr (x + y), Jr q⟫ = 0
    | add x y _ _ a b => simp [inner_add_left, a, b]
    --> z : ℝ;  x : ↥JS;  hx✝ : x ∈ Submodule.span ℝ (S 3);  a : ⟪Jr x, Jr q⟫ = 0  ⊢ ⟪Jr (z • x), Jr q⟫ = 0
    | smul z x _ a => simp [real_inner_smul_left, a]
end
def Jt (c : E3) : JS →ₗ[ℝ] JS where
  toFun p := ⟨(fun x => p.1.1 (x+c), fun k x => p.1.2 k (x+c)), p.2.1.tr c, fun k => ⟨(p.2.2 k).1.tr c,
    ((add_left_injective c).tendsto_cofinite.eventually (p.2.2 k).2).mono fun x h => by simpa only [LD, add_right_comm x c] using h⟩⟩
  map_add' _ _ := rfl
  map_smul' _ _ := rfl
lemma HI.tr {f : E3 → ℝ} {v} (h : HI f v) (c : E3) : HI (fun x => f (x+c)) v := ⟨h.1.comp_add_right c, by rw [integral_add_right_eq_self, h.2]⟩
lemma kint (c p) : kin (Jt c p) (Jt c p) = kin p p := (kinH _ _).2.symm.trans ((kinH p p).tr c).2
lemma ovt (c p) : ⟪Jv (Jt c p), Jv (Jt c p)⟫ = ⟪Jv p, Jv p⟫ := (ovH _ _).2.symm.trans ((ovH p p).tr c).2
open Numerics
def fn (a A : ℝ) (i : ℕ) (x : ℝ) := (x-A)^i*exp (-a*(x-A)^2)
lemma binom (x A B : ℝ) (j : ℕ) : (x-B)^j = ∑ k ∈ range (j+1), j.choose k*(A-B)^(j-k)*(x-A)^k := by
  rw [show x-B = (x-A)+(A-B) by ring, add_pow]; /-> ⊢ ∑ m ∈ range (j + 1), (x - A) ^ m * (A - B) ^ (j - m) * ↑(j.choose m) = … -/ exact sum_congr rfl fun _ _ => by ring
lemma G1H (n : ℕ) (A P : ℝ) {p : ℝ} (hp : 0 < p) : HI (fun x : ℝ => (x-A)^n*exp (-p*(x-P)^2)) (G1 n p (P-A)) := by
  have i : ∀ n : ℕ, Integrable fun x : ℝ => (x-A)^n*exp (-p*(x-P)^2) := fun n => by
    --> ⊢ Integrable (fun x => (x - A) ^ n * rexp (-p * (x - P) ^ 2)) volume
    have b := fun x => binom x P A n
    --> b : ∀ (x : ℝ), (x - A) ^ n = ∑ k ∈ range (n + 1), ↑(n.choose k) * (P - A) ^ (n - k) * (x - P) ^ k
    simp only [b, sum_mul, mul_assoc]
    --> ⊢ Integrable (fun x => ∑ x_1 ∈ range (n + 1), ↑(n.choose x_1) * ((P - A) ^ (n - x_1) * ((x - P) ^ x_1 * rexp (-p * (x - P) ^ 2)))) volume
    refine integrable_finsetSum _ fun k _ => .const_mul (.const_mul ?_ _) _
    --> k : ℕ;  x✝ : k ∈ range (n + 1)  ⊢ Integrable (fun x => (x - P) ^ k * rexp (-p * (x - P) ^ 2)) volume
    simpa using (integrable_rpow_mul_exp_neg_mul_sq hp (s := k) (by linarith [k.cast_nonneg (α := ℝ)])).comp_sub_right P
  let I := fun n : ℕ => ∫ x : ℝ, (x-A)^n*exp (-p*(x-P)^2)
  have H : ∀ n, HI _ (I n) := fun n => .of (i n)
  --> H : ∀ (n : ℕ), HI (fun x => (x - A) ^ n * rexp (-p * (x - P) ^ 2)) (I n)
  have r : ∀ k : ℕ, I (k+1) = (P-A)*I k+k*(1/(2*p))*I (k-1) := fun k => by
    --> k : ℕ  ⊢ I (k + 1) = (P - A) * I k + ↑k * (1 / (2 * p)) * I (k - 1)
    have h := ((H (k-1)).mul k).sub (((H (k+1)).sub ((H k).mul (P-A))).mul (2*p))
    --> h : HI (fun x => ↑k * ((x - A) ^ (k - 1) * rexp (-p * (x - P) ^ 2)) - 2 * p * ((x - A) ^ (k + 1) * rexp (-p * (x - P) ^ 2) - (P - A) * ((x - A) ^ k * rexp (-p * (x - P) ^ 2)))) (↑k * I (k - 1) - 2 * p * (I (k + 1) - (P - A) * I k))
    have := h.2.symm.trans (integral_eq_zero_of_hasDerivAt_of_integrable (fun x => ((((hasDerivAt_id x).sub_const A).pow k).mul ((((hasDerivAt_id x).sub_const P).pow 2).const_mul (-p)).exp).congr_deriv (by simp; ring)) h.1 (i k))
    --> this : ↑k * I (k - 1) - 2 * p * (I (k + 1) - (P - A) * I k) = 0
    field_simp; /-> ⊢ I (k + 1) * 2 * p = (P - A) * I k * 2 * p + ↑k * I (k - 1) -/ linarith
  have s : ∀ n k : ℕ, ∀ a b, I k = √(π/p)*a → k*I (k-1) = k*√(π/p)*b → I (n+k) = √(π/p)*mr n k (P-A) (1/(2*p)) a b := by
    intro n; induction n with
    --> ⊢ ∀ (k : ℕ) (a b : ℝ), I k = √(π / p) * a → ↑k * I (k - 1) = ↑k * √(π / p) * b → I (0 + k) = √(π / p) * mr 0 k (P - A) (1 / (2 * p)) a b
    | zero => intro k a b h _; rw [mr]; /-> k : ℕ;  a b : ℝ;  h : I k = √(π / p) * a;  a✝ : ↑k * I (k - 1) = ↑k * √(π / p) * b  ⊢ I (0 + k) = √(π / p) * if 0 = 0 then a else mr (0 - 1) (k + 1) (P - A) (1 / (2 * p)) ((P - A) * a + ↑k * (1 / (2 * p)) * b) a -/ simpa
    | succ n ih =>
      --> ih : ∀ (k : ℕ) (a b : ℝ), I k = √(π / p) * a → ↑k * I (k - 1) = ↑k * √(π / p) * b → I (n + k) = √(π / p) * mr n k (P - A) (1 / (2 * p)) a b
      --> ⊢ ∀ (k : ℕ) (a b : ℝ), I k = √(π / p) * a → ↑k * I (k - 1) = ↑k * √(π / p) * b → I (n + 1 + k) = √(π / p) * mr (n + 1) k (P - A) (1 / (2 * p)) a b
      intro k a b h g; rw [mr, if_neg n.succ_ne_zero, Nat.add_sub_cancel, add_right_comm, add_assoc]
      --> k : ℕ;  a b : ℝ;  h : I k = √(π / p) * a;  g : ↑k * I (k - 1) = ↑k * √(π / p) * b
      --> ⊢ I (n + (k + 1)) = √(π / p) * mr n (k + 1) (P - A) (1 / (2 * p)) ((P - A) * a + ↑k * (1 / (2 * p)) * b) a
      apply ih; rw [r, h]; /-> ⊢ (P - A) * (√(π / p) * a) + ↑k * (1 / (2 * p)) * I (k - 1) = √(π / p) * ((P - A) * a + ↑k * (1 / (2 * p)) * b) -/ linear_combination 1/(2*p)*g
      --> ⊢ ↑(k + 1) * I (k + 1 - 1) = ↑(k + 1) * √(π / p) * a
      simp [h, mul_assoc]
  refine ⟨i n, s n 0 1 0 ?_ (by simp)⟩
  --> ⊢ I 0 = √(π / p) * 1
  simp only [I, pow_zero, one_mul, mul_one]; /-> ⊢ ∫ (x : ℝ), rexp (-p * (x - P) ^ 2) = √(π / p) -/ rw [integral_sub_right_eq_self (fun x => exp (-p*x^2)), integral_gaussian]
lemma gprod {a b : ℝ} (h : 0 < a+b) (P Q x : ℝ) : exp (-a*(x-P)^2)*exp (-b*(x-Q)^2) = exp (-(a*b/(a+b))*(P-Q)^2)*exp (-(a+b)*(x-(a*P+b*Q)/(a+b))^2) := by
  rw [← exp_add, ← exp_add]; congr 1; field_simp; ring
lemma G2H (n : ℕ) (A P Q : ℝ) {a b : ℝ} (h : 0 < a+b) : HI (fun x : ℝ => (x-A)^n*(exp (-a*(x-P)^2)*exp (-b*(x-Q)^2))) (G2 n A a P b Q) :=
  ((G1H n A ((a*P+b*Q)/(a+b)) h).mul (exp (-(a*b/(a+b))*(P-Q)^2))).cg (fun x => by rw [gprod h]; ring) rfl
lemma gmo {n : ℕ} (h : n % 2 = 1) : gm n = 0 := by
  have := (G1H n 0 0 one_pos).2; have t := this
  --> this t : ∫ (x : ℝ), (fun x => (x - 0) ^ n * rexp (-1 * (x - 0) ^ 2)) x = G1 n 1 (0 - 0)
  rw [← integral_neg_eq_self] at this
  --> this : ∫ (x : ℝ), (-x - 0) ^ n * rexp (-1 * (-x - 0) ^ 2) = G1 n 1 (0 - 0)
  simp only [sub_zero, (Nat.odd_iff.2 h).neg_pow, neg_sq, neg_mul, integral_neg] at this t
  --> this : -∫ (a : ℝ), a ^ n * rexp (-(1 * a ^ 2)) = G1 n 1 0
  --> t : ∫ (x : ℝ), x ^ n * rexp (-(1 * x ^ 2)) = G1 n 1 0
  unfold gm; /-> ⊢ G1 n 1 0 = 0 -/ linarith
lemma gmH (n : ℕ) {p : ℝ} (hp : 0 < p) : HI (fun x : ℝ => x^n*exp (-p*x^2)) (gm n/√p^(n+1)) := by
  have s := sqrt_pos.2 hp
  --> s : 0 < √p
  have h := G1H n 0 0 one_pos
  --> h : HI (fun x => (x - 0) ^ n * rexp (-1 * (x - 0) ^ 2)) (G1 n 1 (0 - 0))
  refine (HI.mul ⟨h.1.comp_mul_left' s.ne', Measure.integral_comp_mul_left (fun x : ℝ => (x-0)^n*exp (-1*(x-0)^2)) √p⟩ (1/√p^n)).cg (fun x => ?_) ?_
  --> x : ℝ  ⊢ x ^ n * rexp (-p * x ^ 2) = 1 / √p ^ n * ((√p * x - 0) ^ n * rexp (-1 * (√p * x - 0) ^ 2))
  · simp [mul_pow, hp.le]; /-> ⊢ x ^ n * rexp (-(p * x ^ 2)) = (√p ^ n)⁻¹ * (√p ^ n * x ^ n * rexp (-(p * x ^ 2))) -/ field_simp
  --> ⊢ gm n / √p ^ (n + 1) = 1 / √p ^ n * |(√p)⁻¹| • ∫ (y : ℝ), (y - 0) ^ n * rexp (-1 * (y - 0) ^ 2)
  · rw [h.2, gm]; simp [abs_of_pos s]; /-> ⊢ G1 n 1 0 / √p ^ (n + 1) = (√p ^ n)⁻¹ * ((√p)⁻¹ * G1 n 1 0) -/ ring
def P3 (f g h : ℝ → ℝ) (x : E3) := f (x 0)*g (x 1)*h (x 2+0.63)
lemma P3H {f g h a b c} (A : HI f a) (B : HI g b) (C : HI h c) : HI (P3 f g h) (a*b*c) := by
  have C' : HI (fun x => h (x+0.63)) c := ⟨C.1.comp_add_right _, by rw [integral_add_right_eq_self, C.2]⟩
  exact ((HI.pi (f := ![f,g,fun x => h (x+0.63)]) (u := ![a,b,c]) (fun i => by fin_cases i <;> assumption)).comp (MeasurableEquiv.toLp 2 (Fin 3 → ℝ)).symm (PiLp.volume_preserving_ofLp _)).cg
    (fun x => by simp [P3, Fin.prod_univ_three]) (by simp [Fin.prod_univ_three])
lemma ex0 (s) : 0 < ex s := by unfold ex; /-> ⊢ 0 < |sx s| + 1 / 10 ^ 40 -/ positivity
lemma dce (c d) : dc c d = cen c-cen d := by unfold dc cen; /-> ⊢ 2.1 * (↑c - ↑d) = 2.1 * ↑c - 2.1 * ↑d -/ ring
def pr (s i j k : ℕ) : E3 → ℝ := P3 (fn (ex s) 0 i) (fn (ex s) 0 j) (fn (ex s) (cen (sc s)) k)
def nuc (c : ℕ) : E3 := !₂[0,0,cen c-0.63]
lemma nucs (c) (x : E3) : ‖x-nuc c‖^2 = x 0^2+x 1^2+(x 2+0.63-cen c)^2 := by rw [nsq]; simp [nuc]; /-> ⊢ (x.ofLp 2 - (cen c - 0.63)) ^ 2 = (x.ofLp 2 + 0.63 - cen c) ^ 2 -/ ring
def Up (u : ℕ) (x : E3) := ∑ t ∈ range (nU u), uw u t*exp (-ua u t*‖x-nuc (u-1)‖^2)
lemma ua0 (u t) : 0 ≤ ua u t := by unfold ua; /-> ⊢ 0 ≤ if u = 0 then 0 else |va t| -/ split_ifs <;> simp
lemma tri (n : ℕ) (f : ℕ → ℕ → ℝ) (h : ∀ i j, f i j = f j i) : ∑ i ∈ range n, (f i i+2*∑ j ∈ range i, f i j) = ∑ i ∈ range n, ∑ j ∈ range n, f i j := …  -- left out, as it's much like another proof
lemma rad2H (u v s r n i j t z : ℕ) : HI (fun x : E3 => pr s i j n x*pr r 0 0 0 x*((uw u t*exp (-ua u t*‖x-nuc (u-1)‖^2))*(uw v z*exp (-ua v z*‖x-nuc (v-1)‖^2)))) (gm i*gm j*rad2 u v s r n ((i+j)/2) t z) := by
  have hp : 0 < ex s+ex r+ua u t+ua v z := by linarith [ex0 s, ex0 r, ua0 u t, ua0 v z]
  simp only [rad2, rad1]
  set p := ex s+ex r+ua u t+ua v z with ep
  set w := ex r*dc (sc r) (sc s)+ua u t*dc (u-1) (sc s)+ua v z*dc (v-1) (sc s) with ew
  --> ⊢ HI … (gm i * gm j * (uw u t * uw v z * (rexp (w * w / p - (ex r * dc (sc r) (sc s) * dc (sc r) (sc s) + ua u t * dc (u - 1) (sc s) * dc (u - 1) (sc s) + ua v z * dc (v - 1) (sc s) * dc (v - 1) (sc s))) * G1 n p (w / p) / p ^ ((i + j) / 2 + 1))))
  generalize eK : w*w/p-_ = k
  --> k : ℝ
  --> eK : w * w / p - (ex r * dc (sc r) (sc s) * dc (sc r) (sc s) + ua u t * dc (u - 1) (sc s) * dc (u - 1) (sc s) + ua v z * dc (v - 1) (sc s) * dc (v - 1) (sc s)) = k
  --> ⊢ HI … (gm i * gm j * (uw u t * uw v z * (rexp k * G1 n p (w / p) / p ^ ((i + j) / 2 + 1))))
  refine ((P3H (gmH i hp) (gmH j hp) (G1H n (cen (sc s)) (w/p+cen (sc s)) hp)).mul (uw u t*uw v z*exp k)).cg (fun x => ?_) ?_
  --> x : E3
  --> ⊢ … = uw u t * uw v z * rexp k * P3 (fun x => x ^ i * rexp (-p * x ^ 2)) (fun x => x ^ j * rexp (-p * x ^ 2)) (fun x => (x - cen (sc s)) ^ n * rexp (-p * (x - (w / p + cen (sc s))) ^ 2)) x
  · simp only [pr, P3, fn, nucs, sub_zero, pow_zero, one_mul]
    have : ∀ a b c d e f g h k l m o A B C U V : ℝ, a+b+c+d+e+f+g+h = k+l+m+o → A*exp a*(B*exp b)*(C*exp c)*(exp d*exp e*exp f)*(U*exp g*(V*exp h)) = U*V*exp k*(A*exp l*(B*exp m)*(C*exp o)) := by
      intro a b c d e f g h k l m o A B C U V H
      --> eK : w * w / p - (ex r * dc (sc r) (sc s) * dc (sc r) (sc s) + ua u t * dc (u - 1) (sc s) * dc (u - 1) (sc s) + ua v z * dc (v - 1) (sc s) * dc (v - 1) (sc s)) = k✝
      --> a b c d e f g h l m o A B C U V : ℝ;  H : a + b + c + d + e + f + g + h = k + l + m + o
      have := congrArg exp H; simp only [exp_add] at this; /-> this : rexp a * rexp b * rexp c * rexp d * rexp e * rexp f * rexp g * rexp h = rexp k * rexp l * rexp m * rexp o -/ linear_combination A*B*C*U*V*this
    apply this
    generalize x 2+0.63 = y
    --> y : ℝ
    --> ⊢ -ex s * x.ofLp 0 ^ 2 + -ex s * x.ofLp 1 ^ 2 + -ex s * (y - cen (sc s)) ^ 2 + -ex r * x.ofLp 0 ^ 2 + -ex r * x.ofLp 1 ^ 2 + -ex r * (y - cen (sc r)) ^ 2 + -ua u t * (x.ofLp 0 ^ 2 + x.ofLp 1 ^ 2 + (y - cen (u - 1)) ^ 2) + -ua v z * (x.ofLp 0 ^ 2 + x.ofLp 1 ^ 2 + (y - cen (v - 1)) ^ 2) = k + -p * x.ofLp 0 ^ 2 + -p * x.ofLp 1 ^ 2 + -p * (y - (w / p + cen (sc s))) ^ 2
    rw [← eK, show -p*(y-(w/p+cen (sc s)))^2 = -p*(y-cen (sc s))^2+2*w*(y-cen (sc s))-w*w/p by field_simp; /-> ⊢ -(p * y - (w + p * cen (sc s))) ^ 2 = p * (y - cen (sc s)) * (-(p * (y - cen (sc s))) + w * 2) - w ^ 2 -/ ring]
    --> ⊢ … = w * w / p - (ex r * dc (sc r) (sc s) * dc (sc r) (sc s) + ua u t * dc (u - 1) (sc s) * dc (u - 1) (sc s) + ua v z * dc (v - 1) (sc s) * dc (v - 1) (sc s)) + -p * x.ofLp 0 ^ 2 + -p * x.ofLp 1 ^ 2 + (-p * (y - cen (sc s)) ^ 2 + 2 * w * (y - cen (sc s)) - w * w / p)
    generalize w*w/p = q; simp only [ep, ew, dce]; /-> q : ℝ  ⊢ (long) -/ ring
  --> ⊢ gm i * gm j * … = uw u t * uw v z * rexp k * (gm i / √p ^ (i + 1) * (gm j / √p ^ (j + 1)) * G1 n p (w / p + cen (sc s) - cen (sc s)))
  · by_cases a : i%2 = 1; /-> a : i % 2 = 1 -/ simp [gmo a]
    --> a : ¬i % 2 = 1
    by_cases b : j%2 = 1; /-> b : j % 2 = 1 -/ simp [gmo b]
    --> b : ¬j % 2 = 1
    rw [div_mul_div_comm, ← pow_add, show i+1+(j+1) = 2*((i+j)/2+1) by omega, pow_mul, sq_sqrt hp.le, add_sub_cancel_right]; /-> ⊢ … = uw u t * uw v z * rexp k * (gm i * gm j / p ^ ((i + j) / 2 + 1) * G1 n p (w / p)) -/ ring
lemma rad3e : rad3 = rad2 := by
  ext u v s r n d t z
  --> u v s r n d t z : ℕ  ⊢ rad3 u v s r n d t z = rad2 u v s r n d t z
  have q : ∀ p w : ℝ, mq n d (1/p) w = mr n 0 (w/p) (1/(2*p)) 1 0/p^d := fun p w => by
    --> p w : ℝ  ⊢ mq n d (1 / p) w = mr n 0 (w / p) (1 / (2 * p)) 1 0 / p ^ d
    rcases n with _|_|n
    --> ⊢ mq 0 d (1 / p) w = mr 0 0 (w / p) (1 / (2 * p)) 1 0 / p ^ d
    · simp [mq, mr]
    --> ⊢ mq (0 + 1) d (1 / p) w = mr (0 + 1) 0 (w / p) (1 / (2 * p)) 1 0 / p ^ d
    · simp [mq, mr]; /-> ⊢ (p ^ d)⁻¹ * (w * p⁻¹) = w / p / p ^ d -/ ring
    --> ⊢ mq (n + 1 + 1) d (1 / p) w = mr (n + 1 + 1) 0 (w / p) (1 / (2 * p)) 1 0 / p ^ d
    · rw [mr.eq_1 _ 0]; simp [mq]; /-> ⊢ (p ^ d)⁻¹ * mr (n + 1) 1 (w * p⁻¹) (p⁻¹ / 2) (w * p⁻¹) 1 = mr (n + 1) 1 (w / p) (p⁻¹ * 2⁻¹) (w / p) 1 / p ^ d -/ ring_nf
  simp only [rad3]; split_ifs with h
  --> h : 1 + (u + v - 2) / 2 = u ∧ 1 + (u + v - 2 + 1) / 2 = v ∧ ka (r * (r + 1) / 2 + s) = s ∧ kb (r * (r + 1) / 2 + s) = r
  --> ⊢ Kt (u + v - 2) (r * (r + 1) / 2 + s) t z * mq n d (1 / (pa u s r t + ua v z)) (wa u s r t + ua v z * dc (v - 1) (sc s)) = rad2 u v s r n d t z
  · simp only [Kt, h, q, K2, K1, rad2, rad1, G1, pa, wa, pow_succ]; generalize ex s+ex r+ua u t+ua v z = p; generalize exp _ = e; generalize mr _ _ _ _ _ _ = M; /-> p e M : ℝ  ⊢ uw u t * uw v z * (e * √(π / p) / p) * (M / p ^ d) = uw u t * uw v z * (e * (√(π / p) * M) / (p ^ d * p)) -/ ring
  --> h : ¬(1 + (u + v - 2) / 2 = u ∧ 1 + (u + v - 2 + 1) / 2 = v ∧ ka (r * (r + 1) / 2 + s) = s ∧ kb (r * (r + 1) / 2 + s) = r)
  --> ⊢ rad2 u v s r n d t z = rad2 u v s r n d t z
  · rfl
lemma radH (w s r n i j : ℕ) : HI (fun x => pr s i j n x*pr r 0 0 0 x*(Up (du w) x*Up (dv w) x)) (gm i*gm j*radc w s r n ((i+j)/2)) := by
  have : ∀ d, radc w s r n d = ∑ t ∈ range (nU (du w)), ∑ z ∈ range (nU (dv w)), rad2 (du w) (dv w) s r n d t z := fun d => by
    --> d : ℕ
    --> ⊢ radc w s r n d = ∑ t ∈ range (nU (du w)), ∑ z ∈ range (nU (dv w)), rad2 (du w) (dv w) s r n d t z
    trans rad (du w) (dv w) s r n d; /-> ⊢ radc w s r n d = rad (du w) (dv w) s r n d -/ simp +contextual [radc, radt]
    --> ⊢ rad (du w) (dv w) s r n d = ∑ t ∈ range (nU (du w)), ∑ z ∈ range (nU (dv w)), rad2 (du w) (dv w) s r n d t z
    unfold rad; rw [rad3e]; split_ifs with h
    --> h : du w = dv w
    --> ⊢ ∑ t ∈ range (nU (du w)), (rad2 (du w) (dv w) s r n d t t + 2 * ∑ z ∈ range t, rad2 (du w) (dv w) s r n d t z) = …
    · rw [h]; apply tri; intro a b; simp only [rad2, rad1]
      --> a b : ℕ  ⊢ (long)
      rw [mul_comm (uw _ a), add_right_comm _ (ua _ a), add_right_comm _ (ua _ a*_), add_right_comm _ (ua _ a*_*_)]
    --> h : ¬du w = dv w
    --> ⊢ … = ∑ t ∈ range (nU (du w)), ∑ z ∈ range (nU (dv w)), rad2 (du w) (dv w) s r n d t z
    · rfl
  simp only [this, Up, sum_mul_sum]; simp only [mul_sum]
  --> ⊢ HI (fun x => ∑ x_1 ∈ range (nU (du w)), ∑ i_1 ∈ range (nU (dv w)), pr s i j n x * pr r 0 0 0 x * (uw (du w) x_1 * rexp (-ua (du w) x_1 * ‖x - nuc (du w - 1)‖ ^ 2) * (uw (dv w) i_1 * rexp (-ua (dv w) i_1 * ‖x - nuc (dv w - 1)‖ ^ 2)))) (∑ x ∈ range (nU (du w)), ∑ i_1 ∈ range (nU (dv w)), gm i * gm j * rad2 (du w) (dv w) s r n ((i + j) / 2) x i_1)
  exact .sum _ fun t _ => .sum _ fun z _ => rad2H ..
lemma el0H (w s i j k r a b c : ℕ) : HI (fun x => pr s i j k x*pr r a b c x*(Up (du w) x*Up (dv w) x)) (el0 w s i j k r a b c) := by
  unfold el0; split_ifs with h
  --> h : sc s = sc r  ⊢ HI … (gm (i + a) * gm (j + b) * radc w s r (k + c) ((i + a + (j + b)) / 2))
  · exact (radH ..).cg (fun x => by simp only [pr, P3, fn, h, sub_zero]; generalize x 2+0.63-_ = y; ring) rfl
  --> h : ¬sc s = sc r
  --> ⊢ HI … (gm (i + a) * gm (j + b) * ∑ l ∈ range (c + 1), bino (sc s) (sc r) c l * radc w s r (k + l) ((i + a + (j + b)) / 2))
  refine (HI.sum (range (c+1)) fun l _ => (radH w s r (k+l) (i+a) (j+b)).mul (bino (sc s) (sc r) c l)).cg (fun x => ?_) (by rw [mul_sum]; /-> ⊢ ∑ i_1 ∈ range (c + 1), gm (i + a) * gm (j + b) * (bino (sc s) (sc r) c i_1 * radc w s r (k + i_1) ((i + a + (j + b)) / 2)) = ∑ i_1 ∈ range (c + 1), bino (sc s) (sc r) c i_1 * (gm (i + a) * gm (j + b) * radc w s r (k + i_1) ((i + a + (j + b)) / 2)) -/ exact sum_congr rfl fun _ _ => by ring)
  --> x : E3
  --> ⊢ … = ∑ i_1 ∈ range (c + 1), bino (sc s) (sc r) c i_1 * (pr s (i + a) (j + b) (k + i_1) x * pr r 0 0 0 x * (Up (du w) x * Up (dv w) x))
  simp only [pr, P3, fn, sub_zero, bino, dce]; rw [binom _ (cen (sc s)) _ c]; simp only [sum_mul, mul_sum]
  exact sum_congr rfl fun _ _ => by simp only [pow_add]; generalize x 2+0.63 = y; generalize y-cen (sc s) = z; generalize cen (sc s)-_ = d; /-> x✝ : x✝¹ ∈ range (c + 1);  y z d : ℝ  ⊢ (long) -/ ring
lemma elH (u v s i j k r a b c : ℕ) (hu : u < 3) (hv : v < 3) : HI (fun x => (Up u x*pr s i j k x)*(Up v x*pr r a b c x)) (el (wi u v) s i j k r a b c) := by
  unfold el; /-> ⊢ HI … (if s ≤ r then el0 (wi u v) s i j k r a b c else el0 (wi u v) r a b c s i j k) -/ split_ifs <;> refine (el0H ..).cg (fun x => ?_) rfl <;> interval_cases u <;> interval_cases v <;> norm_num [wi, du, dv] <;> ring
def ch (i : ℕ) := pr (bs i) (bx i) (bw i) (bz i)
def op (c i : ℕ) (x : E3) := ∑ q ∈ range (no c), opc c i q*(Up (ou q) x*pr (bs i) (ox (bx i) q) (ox (bw i) (q-2)) (ox (bz i) (q-4)) x)
lemma ggH (c i d j) : HI (fun x => op c i x*op d j x) (gg c i d j) := by
  have o : ∀ q, ou q < 3 := fun q => by unfold ou; /-> q : ℕ  ⊢ (if q < 3 then q else 0) < 3 -/ split_ifs <;> omega
  refine (HI.sum _ fun q _ => (HI.sum _ fun p _ => (elH _ _ _ _ _ _ _ _ _ _ (o q) (o p)).mul _).mul _).cg (fun x => ?_) (by unfold gg; /-> ⊢ ∑ q ∈ range (no c), opc c i q * ∑ p ∈ range (no d), opc d j p * el (wi (ou q) (ou p)) (bs i) (ox (bx i) q) (ox (bw i) (q - 2)) (ox (bz i) (q - 4)) (bs j) (ox (bx j) p) (ox (bw j) (p - 2)) (ox (bz j) (p - 4)) = ∑ i ∈ ?m.45, ?m.107 i * ∑ i_1 ∈ ?m.108 i, ?m.109 i i_1 * el (wi (ou i) (ou i_1)) (?m.110 i i_1) (?m.111 i i_1) (?m.112 i i_1) (?m.113 i i_1) (?m.114 i i_1) (?m.115 i i_1) (?m.116 i i_1) (?m.117 i i_1) -/ rfl)
  --> x : E3
  --> ⊢ op c i x * op d j x = ∑ i_1 ∈ range (no c), opc c i i_1 * ∑ i_2 ∈ range (no d), opc d j i_2 * (Up (ou i_1) x * pr (bs i) (ox (bx i) i_1) (ox (bw i) (i_1 - 2)) (ox (bz i) (i_1 - 4)) x * (Up (ou i_2) x * pr (bs j) (ox (bx j) i_2) (ox (bw j) (i_2 - 2)) (ox (bz j) (i_2 - 4)) x))
  rw [op, op, sum_mul_sum]; simp only [mul_sum]; exact sum_congr rfl fun _ _ => sum_congr rfl fun _ _ => by ring
lemma ggz (c i d j) (h : par i ≠ par j) : gg c i d j = 0 := by
  have o : ∀ i q, ox i q%2 = i%2 := fun i q => by unfold ox dn; /-> h : par i✝ ≠ par j;  q : ℕ  ⊢ (if q = 3 then i + 2 else if q = 4 then if i < 2 then i else i - 2 else i) % 2 = i % 2 -/ split_ifs <;> omega
  have z : ∀ w s i j k r a b c, i%2+2*(j%2) ≠ a%2+2*(b%2) → el0 w s i j k r a b c = 0 := by
    intro w s i j k r a b c h
    --> h✝ : par i✝ ≠ par j✝;  w s k r a b : ℕ;  h : i % 2 + 2 * (j % 2) ≠ a % 2 + 2 * (b % 2)
    obtain h|h : (i+a)%2 = 1 ∨ (j+b)%2 = 1 := by omega
    all_goals simp only [el0, gmo h, zero_mul, mul_zero]
  refine sum_eq_zero fun q _ => mul_eq_zero_of_right _ (sum_eq_zero fun p _ => mul_eq_zero_of_right _ ?_)
  --> q : ℕ;  x✝¹ : q ∈ range (no c);  p : ℕ;  x✝ : p ∈ range (no d)
  --> ⊢ el (wi (ou q) (ou p)) (bs i) (ox (bx i) q) (ox (bw i) (q - 2)) (ox (bz i) (q - 4)) (bs j) (ox (bx j) p) (ox (bw j) (p - 2)) (ox (bz j) (p - 4)) = 0
  unfold el; split_ifs <;> apply z <;> simp only [o]; /-> h✝ : bs i ≤ bs j  ⊢ bx i % 2 + 2 * (bw i % 2) ≠ bx j % 2 + 2 * (bw j % 2) -/ exacts [h, h.symm]
@[fun_prop] lemma Tem.x' (k : Fin 3) : Tem fun x : E3 => x k := Tem.x k
lemma prD (s i j k) : Dec (pr s i j k) := by
  refine (((Dec.gs (ex0 s)).tr (-nuc (sc s))).mul (f := fun x => X3 0 x^i*X3 1 x^j*(X3 2 x+0.63-cen (sc s))^k) (by fun_prop)).cg fun x => ?_
  --> x : E3
  --> ⊢ pr s i j k x = X3 0 x ^ i * X3 1 x ^ j * (X3 2 x + 0.63 - cen (sc s)) ^ k * rexp (-ex s * ‖x + -nuc (sc s)‖ ^ 2)
  simp only [← sub_eq_add_neg, nucs, mul_add, exp_add, pr, P3, fn, X3, sub_zero]; /-> ⊢ x.ofLp 0 ^ i * rexp (-ex s * x.ofLp 0 ^ 2) * (x.ofLp 1 ^ j * rexp (-ex s * x.ofLp 1 ^ 2)) * ((x.ofLp 2 + 0.63 - cen (sc s)) ^ k * rexp (-ex s * (x.ofLp 2 + 0.63 - cen (sc s)) ^ 2)) = x.ofLp 0 ^ i * x.ofLp 1 ^ j * (x.ofLp 2 + 0.63 - cen (sc s)) ^ k * (rexp (-ex s * x.ofLp 0 ^ 2) * rexp (-ex s * x.ofLp 1 ^ 2) * rexp (-ex s * (x.ofLp 2 + 0.63 - cen (sc s)) ^ 2)) -/ ring
lemma UpT (u) : Tem (Up u) := Tem.sum _ fun t => (Tem.const _).mul (.lin (by fun_prop) 1 0 fun x => by simpa using mul_nonneg (ua0 u t) (sq_nonneg _))
lemma opD (c i) : Dec (op c i) := Dec.sum _ fun q => ((prD ..).mul (UpT _)).mul (.const _)
lemma dfn (a A i x) : HasDerivAt (fn a A i) (i*fn a A (i-1) x+(-2*a)*fn a A (i+1) x) x :=
  ((((hasDerivAt_id x).sub_const A).pow i).mul ((((hasDerivAt_id x).sub_const A).pow 2).const_mul (-a)).exp).congr_deriv (by simp [fn]; /-> ⊢ ↑i * (x - A) ^ (i - 1) * rexp (-(a * (x - A) ^ 2)) + -((x - A) ^ i * (rexp (-(a * (x - A) ^ 2)) * (a * (2 * (x - A))))) = ↑i * ((x - A) ^ (i - 1) * rexp (-(a * (x - A) ^ 2))) + -(2 * a * ((x - A) ^ (i + 1) * rexp (-(a * (x - A) ^ 2)))) -/ ring)
def dd (s : ℕ) (F : ℕ → ℕ → ℕ → E3 → ℝ) (c : Fin 3) (i j k : ℕ) (x : E3) : ℝ := if c = 0 then i*F (i-1) j k x+(-2*ex s)*F (i+1) j k x else if c = 1 then j*F i (j-1) k x+(-2*ex s)*F i (j+1) k x else k*F i j (k-1) x+(-2*ex s)*F i j (k+1) x
lemma ddD (s F c) (h : ∀ i j k, Dec (F i j k)) (i j k) : Dec (dd s F c i j k) := by
  unfold dd; /-> ⊢ Dec fun x => if c = 0 then ↑i * F (i - 1) j k x + -2 * ex s * F (i + 1) j k x else if c = 1 then ↑j * F i (j - 1) k x + -2 * ex s * F i (j + 1) k x else ↑k * F i j (k - 1) x + -2 * ex s * F i j (k + 1) x -/ split_ifs <;> exact ((h ..).mul (.const _)).add ((h ..).mul (.const _))
lemma prL (s c x i j k) : LD c (pr s i j k) (dd s (pr s) c i j k x) x :=
  ((((LD.co 0).comp (dfn (ex s) 0 i _)).mul ((LD.co 1).comp (dfn (ex s) 0 j _))).mul ((LD.co 2).comp ((dfn (ex s) (cen (sc s)) k _).comp_add_const _ 0.63))).cg (by fin_cases c <;> simp [dd, pr, P3, X3] <;> ring)
lemma ddL (s c x) (F G : ℕ → ℕ → ℕ → E3 → ℝ) (h : ∀ i j k, LD c (F i j k) (G i j k x) x) (i j k) : LD c (dd s F c i j k) (dd s G c i j k x) x := by
  unfold dd; /-> ⊢ LD c (fun x => if c = 0 then ↑i * F (i - 1) j k x + -2 * ex s * F (i + 1) j k x else if c = 1 then ↑j * F i (j - 1) k x + -2 * ex s * F i (j + 1) k x else ↑k * F i j (k - 1) x + -2 * ex s * F i j (k + 1) x) (if c = 0 then ↑i * G (i - 1) j k x + -2 * ex s * G (i + 1) j k x else if c = 1 then ↑j * G i (j - 1) k x + -2 * ex s * G i (j + 1) k x else ↑k * G i j (k - 1) x + -2 * ex s * G i j (k + 1) x) x -/ split_ifs <;> exact (HasDerivAt.const_mul _ (h ..)).add (HasDerivAt.const_mul _ (h ..))
def cj (i : ℕ) : JS := ⟨(ch i, fun c => dd (bs i) (pr (bs i)) c (bx i) (bw i) (bz i)), prD .., fun c => ⟨ddD _ _ _ (prD _) .., .of_forall fun x => prL ..⟩⟩
def Ju (u : ℕ) := Jw (Up u) fun p => (p.2.1.mul (UpT u)).l2
lemma uH (u) (p q : JS) : HI (fun x => Up u x*p.1.1 x*q.1.1 x) ⟪Ju u p, Jv q⟫ := ((p.2.1.mul (UpT u)).ii q.2.1).cg (fun _ => rfl) (il (p.2.1.mul (UpT u)).l2 q.2.1.l2)
def qf (c : ℕ) : BF := oK c • kin+o0 c • bf Jv Jv-oA c • bf (Ju 1) Jv-oB c • bf (Ju 2) Jv
lemma qfa (c p q) : qf c p q = oK c*kin p q+o0 c*⟪Jv p, Jv q⟫-oA c*⟪Ju 1 p, Jv q⟫-oB c*⟪Ju 2 p, Jv q⟫ := rfl
lemma qfs (c p q) : qf c p q = qf c q p := by
  have := fun u => (uH u p q).eq (uH u q p) (.of_forall fun x => by ring)
  --> this : ∀ (u : ℕ), ⟪(Ju u) p, Jv q⟫ = ⟪(Ju u) q, Jv p⟫
  rw [qfa, qfa, this, this, kins, real_inner_comm (Jv q) (Jv p)]
def ov (c i : ℕ) : L2 := (opD c i).l2.toLp
lemma ovi (c i d j) : ⟪ov c i, ov d j⟫ = gg c i d j := (il (opD c i).l2 (opD d j).l2).trans (ggH ..).2
lemma Up0 (x) : Up 0 x = 1 := by simp [Up, nU, uw, ua]
lemma op0 (i x) : op 0 i x = ch i x := by simp [op, no, opc, o0, oK, ou, Up0, ox, ch]
lemma ov0 (i) : ov 0 i = Jv (cj i) := MemLp.toLp_congr (opD 0 i).l2 (cj i).2.1.l2 (.of_forall (op0 i))
lemma qfo (c i q) : qf c (cj i) q = ⟪ov c i, Jv q⟫ := by
  by_cases h : c = 0
  --> h : c = 0
  · simp [h, ov0, qfa, oK, o0, oA, oB]
  --> h : ¬c = 0
  have := lapH (cj i) q _ (fun k x _ => ddL _ _ _ _ _ (prL _ k x) _ _ _) fun k => ((ddD _ _ _ (ddD _ _ _ (prD _)) ..).ii q.2.1).1
  --> this : HI (fun x => (-∑ k, dd (bs i) (dd (bs i) (pr (bs i)) k) k (bx i) (bw i) (bz i) x) * (↑q).1 x) ((kin (cj i)) q)
  rw [qfa]
  --> ⊢ oK c * (kin (cj i)) q + o0 c * ⟪Jv (cj i), Jv q⟫ - oA c * ⟪(Ju 1) (cj i), Jv q⟫ - oB c * ⟪(Ju 2) (cj i), Jv q⟫ = ⟪ov c i, Jv q⟫
  refine (((((this.mul _).add ((ovH _ _).mul _)).sub ((uH ..).mul _)).sub ((uH ..).mul _)).eq ((opD c i).ii q.2.1) (.of_forall fun x => ?_)).trans (il (opD c i).l2 q.2.1.l2).symm
  --> x : E3
  --> ⊢ oK c * ((-∑ k, dd (bs i) (dd (bs i) (pr (bs i)) k) k (bx i) (bw i) (bz i) x) * (↑q).1 x) + o0 c * ((↑(cj i)).1 x * (↑q).1 x) - oA c * (Up 1 x * (↑(cj i)).1 x * (↑q).1 x) - oB c * (Up 2 x * (↑(cj i)).1 x * (↑q).1 x) = op c i x * (↑q).1 x
  have e : ∀ (n : ℕ) (a : ℝ) (F : ℕ → ℝ), n*((n-1:ℕ)*F (n-1-1)+a*F (n-1+1))+a*((n+1:ℕ)*F (n+1-1)+a*F (n+1+1)) = n*(n-1)*F (dn n)+a*(2*n+1)*F n+a*a*F (n+2) := by
    intro n a F; /-> n : ℕ;  a : ℝ;  F : ℕ → ℝ -/ rcases n with _|_|n <;> simp [dn] <;> ring
  simp only [Fin.sum_univ_three, dd, Fin.reduceEq, if_true, if_false]
  rw [e _ _ fun n => pr (bs i) n (bw i) (bz i) x, e _ _ fun n => pr (bs i) (bx i) n (bz i) x, e _ _ fun n => pr (bs i) (bx i) (bw i) n x]
  simp [op, no, h, sum_range_succ, opc, ou, Up0, ox, cj, ch]; ring
def vj (r : ℕ) : JS := ∑ k ∈ range (cn r), cf (co r+k) • cj (cl r+k)
def vo (c r : ℕ) : L2 := ∑ k ∈ range (cn r), cf (co r+k) • ov c (cl r+k)
lemma vo0 (r) : Jv (vj r) = vo 0 r := by simp [vj, vo, ov0]
lemma qfv (c r q) : qf c (vj r) q = ⟪vo c r, Jv q⟫ := by simp [vj, vo, qfo, sum_inner, real_inner_smul_left]
lemma ipe (H : ∀ r < nv+nv, ∀ k < cn r, par (cl r+k) = cb r) (r d s) (hr : r < nv+nv) (hs : s < nv+nv) : ip r d s = ⟪vo (kd r) r, vo d s⟫ := by
  have g : ∀ j, gv r d j = ⟪vo (kd r) r, ov d j⟫ := fun j => by
    --> j : ℕ  ⊢ gv r d j = ⟪vo (kd r) r, ov d j⟫
    simp only [gv, vo, sum_inner, real_inner_smul_left, ovi]
    --> ⊢ (if cb r ≠ par j then 0 else if kd r = 1 ∧ d < 2 then ∑ k ∈ range (cn r), cf (co r + k) * ggt d (min (cl r + k) j) (max (cl r + k) j) else ∑ k ∈ range (cn r), cf (co r + k) * gg (kd r) (cl r + k) d j) = ∑ k ∈ range (cn r), cf (co r + k) * gg (kd r) (cl r + k) d j
    split_ifs with a b
    --> a : cb r ≠ par j  ⊢ 0 = ∑ k ∈ range (cn r), cf (co r + k) * gg (kd r) (cl r + k) d j
    · exact (sum_eq_zero fun k hk => by rw [ggz _ _ _ _ (by rwa [H r hr k (mem_range.1 hk)]), mul_zero]).symm
    --> a : ¬cb r ≠ par j;  b : kd r = 1 ∧ d < 2
    --> ⊢ ∑ k ∈ range (cn r), cf (co r + k) * ggt d (min (cl r + k) j) (max (cl r + k) j) = ∑ k ∈ range (cn r), cf (co r + k) * gg (kd r) (cl r + k) d j
    · refine sum_congr rfl fun k hk => congrArg _ ?_
      --> k : ℕ;  hk : k ∈ range (cn r)
      --> ⊢ ggt d (min (cl r + k) j) (max (cl r + k) j) = gg (kd r) (cl r + k) d j
      have e := (H r hr k (mem_range.1 hk)).trans (not_not.1 a)
      --> e : par (cl r + k) = par j
      rcases le_total (cl r+k) j with h|h <;> simp [ggt, h, e, b.1]
      --> h : j ≤ cl r + k  ⊢ gg 1 j d (cl r + k) = gg 1 (cl r + k) d j
      obtain rfl|rfl : d = 0 ∨ d = 1 := by omega
      --> ⊢ gg 1 j 0 (cl r + k) = gg 1 (cl r + k) 0 j
      · rw [← ovi, ← ovi, ov0, ov0, ← qfo, ← qfo, qfs]
      --> ⊢ gg 1 j 1 (cl r + k) = gg 1 (cl r + k) 1 j
      · rw [← ovi, ← ovi, real_inner_comm]
    --> a : ¬cb r ≠ par j;  b : ¬(kd r = 1 ∧ d < 2)
    --> ⊢ ∑ k ∈ range (cn r), cf (co r + k) * gg (kd r) (cl r + k) d j = ∑ k ∈ range (cn r), cf (co r + k) * gg (kd r) (cl r + k) d j
    · rfl
  rw [vo.eq_1 d s]; simp only [ip, gvt, ite_self, inner_sum, real_inner_smul_right, ← g]
  --> ⊢ (if cb r ≠ cb s then 0 else ∑ k ∈ range (cn s), cf (co s + k) * gv r d (cl s + k)) = ∑ k ∈ range (cn s), cf (co s + k) * gv r d (cl s + k)
  split_ifs with a
  --> a : cb r ≠ cb s  ⊢ 0 = ∑ k ∈ range (cn s), cf (co s + k) * gv r d (cl s + k)
  · exact (sum_eq_zero fun k hk => by rw [gv, H s hs k (mem_range.1 hk), if_pos a, mul_zero]).symm
  --> a : ¬cb r ≠ cb s
  --> ⊢ ∑ k ∈ range (cn s), cf (co s + k) * gv r d (cl s + k) = ∑ k ∈ range (cn s), cf (co s + k) * gv r d (cl s + k)
  · rfl
lemma ivt (g : ℕ → ℝ) (r : ℝ) (N : ℕ) : r ≤ g 0 ∨ g N ≤ r ∨ ∃ n < N, g n ≤ r ∧ r ≤ g (n+1) := by
  induction N with
  | zero => have := le_total r (g 0); tauto
  | succ N ih =>
    rcases ih with h|h|⟨n,a,b⟩
    · exact .inl h
    · exact .inr ((le_total _ _).imp id fun k => ⟨N, by omega, h, k⟩)
    · exact .inr (.inr ⟨n, by omega, b⟩)
section
variable (F : Facts)
include F
lemma vpos : ∀ t < 44, 0 ≤ va t ∧ 0 ≤ vw t := F.1.1
lemma VVm {r s : ℝ} (a : 0 ≤ r) (b : r ≤ s) : VV s ≤ VV r := sum_le_sum fun t ht => by
  --> ⊢ vw t * rexp (-va t * s ^ 2) ≤ vw t * rexp (-va t * r ^ 2)
  obtain ⟨c, d⟩ := vpos F t (mem_range.1 ht); simp only [neg_mul]; /-> c : 0 ≤ va t;  d : 0 ≤ vw t  ⊢ vw t * rexp (-(va t * s ^ 2)) ≤ vw t * rexp (-(va t * r ^ 2)) -/ gcongr
lemma VVu {r : ℝ} (h : 0 < r) : 1/r ≤ VV r+0.0000001/r^2 := by
  obtain ⟨a, b, c, d⟩ := F.1
  --> a : ∀ t < 44, 0 ≤ va t ∧ 0 ≤ vw t;  b : va 0 = 0;  c : 1 / gr1 5200000 ≤ vw 0
  --> d : ∀ n < 5200000, 1 / gr1 n ≤ VV (gr1 (n + 1)) + 1e-7 / gr1 (n + 1) ^ 2
  have g : ∀ n, 0 < gr1 n := fun n => by have := one_le_exp (x := 0.000002*n) (by positivity); unfold gr1; /-> n : ℕ;  this : 1 ≤ rexp (2e-6 * ↑n)  ⊢ 0 < 2e-3 * (rexp (2e-6 * ↑n) - 1) + 1e-7 -/ linarith
  have v : vw 0 ≤ VV r := le_trans (by simp [b]) (single_le_sum (f := fun t => vw t*exp (-va t*r^2)) (s := range 44) (a := 0) (fun t ht => mul_nonneg (a t (mem_range.1 ht)).2 (exp_pos _).le) (by simp))
  rcases ivt gr1 r 5200000 with k|k|⟨n,k,l,o⟩
  --> k : r ≤ gr1 0
  · refine le_add_of_nonneg_of_le ((a 0 (by simp)).2.trans v) ?_
    --> ⊢ 1 / r ≤ 1e-7 / r ^ 2
    simp [gr1] at k; field_simp; /-> k : r ≤ 1e-7  ⊢ r ≤ 1e-7 -/ linarith
  --> k : gr1 5200000 ≤ r
  · exact le_add_of_le_of_nonneg ((one_div_le_one_div_of_le (g _) k).trans (c.trans v)) (by positivity)
  --> n : ℕ;  k : n < 5200000;  l : gr1 n ≤ r;  o : r ≤ gr1 (n + 1)
  · exact (one_div_le_one_div_of_le (g _) l).trans ((d n k).trans (add_le_add (VVm F h.le o) (by gcongr)))
lemma VVl {r : ℝ} (h : 0 < r) : VV r ≤ 1.001/r+0.017 := by
  obtain ⟨a, b, d⟩ := F.2.1
  --> a : VV 0 ≤ 10000000;  b : VV (gr2 220000) ≤ 17e-3
  --> d : ∀ n < 220000, VV (gr2 n) ≤ 1.001 / gr2 (n + 1) + 17e-3
  have g : ∀ n, 0 ≤ gr2 n := fun n => by unfold gr2; /-> n : ℕ  ⊢ 0 ≤ 1e-7 * rexp (1e-4 * ↑n) -/ positivity
  rcases ivt gr2 r 220000 with k|k|⟨n,k,l,o⟩
  --> k : r ≤ gr2 0
  · refine (VVm F le_rfl h.le).trans (a.trans ?_)
    --> ⊢ 10000000 ≤ 1.001 / r + 17e-3
    simp [gr2] at k; field_simp; /-> k : r ≤ 1e-7  ⊢ 10000000 * r ≤ 1.001 + r * 17e-3 -/ linarith
  --> k : gr2 220000 ≤ r
  · exact le_add_of_nonneg_of_le (by positivity) ((VVm F (g _) k).trans b)
  --> n : ℕ;  k : n < 220000;  l : gr2 n ≤ r;  o : r ≤ gr2 (n + 1)
  · exact (VVm F (g _) l).trans ((d n k).trans (by gcongr))
lemma RRm {r s : ℝ} (a : 0 ≤ r) (b : r ≤ s) : RR r ≤ RR s := sum_le_sum fun t ht => by
  --> ⊢ rc t ^ 3 * rexp (-rt t * r ^ 2) ≤ rc t ^ 3 * rexp (-rt t * s ^ 2)
  obtain ⟨c, d|d⟩ := F.2.2.1.1 t (mem_range.1 ht); /-> c : 0 ≤ rt t;  d : rt t = 0 -/ simp [d]
  --> c : 0 ≤ rt t;  d : rc t ≤ 0
  refine mul_le_mul_of_nonpos_left ?_ (Odd.pow_nonpos (by decide) d); simp only [neg_mul]; /-> ⊢ rexp (-(rt t * s ^ 2)) ≤ rexp (-(rt t * r ^ 2)) -/ gcongr
lemma RRp {r : ℝ} (a : 0 ≤ r) : 0 < RR r := by linarith [RRm F le_rfl a, F.2.2.1.2.1]
lemma RRu {r : ℝ} (h : 0 < r) : 1/RR r ≤ 1/r+0.004 := by
  obtain ⟨-, a, b, d⟩ := F.2.2.1
  --> a : 1e-5 ≤ RR 0;  b : 250 ≤ RR (gr3 1650000)
  --> d : ∀ n < 1650000, 1 / RR (gr3 n) ≤ 1 / gr3 (n + 1) + 4e-3
  have g : ∀ n, 0 ≤ gr3 n := fun n => by unfold gr3; /-> n : ℕ  ⊢ 0 ≤ 1e-5 * rexp (1e-5 * ↑n) -/ positivity
  rcases ivt gr3 r 1650000 with k|k|⟨n,k,l,o⟩
  --> k : r ≤ gr3 0
  · simp [gr3] at k
    --> k : r ≤ 1e-5
    linarith [one_div_le_one_div_of_le h (k.trans (a.trans (RRm F le_rfl h.le)))]
  --> k : gr3 1650000 ≤ r
  · linarith [one_div_le_one_div_of_le (by norm_num) (b.trans (RRm F (g _) k)), one_div_pos.2 h]
  --> n : ℕ;  k : n < 1650000;  l : gr3 n ≤ r;  o : r ≤ gr3 (n + 1)
  · exact (one_div_le_one_div_of_le (RRp F (g _)) (RRm F (g _) l)).trans ((d n k).trans (by gcongr))
lemma uH' (c) (p : JS) : HI (fun x => VV ‖x‖*((Jt (nuc c) p).1.1 x*(Jt (nuc c) p).1.1 x)) ⟪Ju (c+1) p, Jv p⟫ :=
  ((uH (c+1) p p).tr (nuc c)).cg (fun x => by
    --> ⊢ VV ‖x‖ * ((↑((Jt (nuc c)) p)).1 x * (↑((Jt (nuc c)) p)).1 x) = Up (c + 1) (x + nuc c) * (↑p).1 (x + nuc c) * (↑p).1 (x + nuc c)
    rw [mul_assoc]; congr 1; refine sum_congr rfl fun t ht => ?_; simp [uw, ua, abs_of_nonneg (vpos F t (mem_range.1 ht)).1]) rfl
def cou (c : ℕ) (p : JS) : ℝ := ⟪Jr (Jt (nuc c) p), Jr (Jt (nuc c) p)⟫
omit F in
lemma couH (c) (p : JS) : HI (fun x => p.1.1 x*p.1.1 x/‖x-nuc c‖) (cou c p) := ((rH (Jt (nuc c) p) (Jt (nuc c) p)).tr (-nuc c)).cg (fun x => by simp [Jt, sub_eq_add_neg]) (by unfold cou; /-> ⊢ ⟪Jr ((Jt (nuc c)) p), Jr ((Jt (nuc c)) p)⟫ = ⟪Jr ((Jt (nuc c)) p), Jr ((Jt (nuc c)) p)⟫ -/ rfl)
lemma couu (c p) : cou c p ≤ ⟪Ju (c+1) p, Jv p⟫+0.0000004*kin p p := by
  have h := hardy (Jt (nuc c) p); rw [kint] at h
  --> h : ∫ (x : E3), (↑((Jt (nuc c)) p)).1 x * (↑((Jt (nuc c)) p)).1 x / ‖x‖ ^ 2 ≤ 4 * (kin p) p
  have d := (Jt (nuc c) p).2.1
  --> d : Dec (↑((Jt (nuc c)) p)).1
  have := (rH (Jt (nuc c) p) (Jt (nuc c) p)).le ((uH' F c p).add ((HI.of (d.mul d.tem).i2).mul 0.0000001)) ((ane 0).mono fun x h => by
    --> x : E3;  h : x ≠ 0
    --> ⊢ (↑((Jt (nuc c)) p)).1 x * (↑((Jt (nuc c)) p)).1 x / ‖x‖ ≤ VV ‖x‖ * ((↑((Jt (nuc c)) p)).1 x * (↑((Jt (nuc c)) p)).1 x) + 1e-7 * ((↑((Jt (nuc c)) p)).1 x * (↑((Jt (nuc c)) p)).1 x / ‖x‖ ^ 2)
    linear_combination mul_le_mul_of_nonneg_right (VVu F (norm_pos_iff.2 h)) (mul_self_nonneg ((Jt (nuc c) p).1.1 x)))
  --> this : ⟪Jr ((Jt (nuc c)) p), Jr ((Jt (nuc c)) p)⟫ ≤ ⟪(Ju (c + 1)) p, Jv p⟫ + 1e-7 * ∫ (x : E3), (↑((Jt (nuc c)) p)).1 x * (↑((Jt (nuc c)) p)).1 x / ‖x‖ ^ 2
  unfold cou; /-> ⊢ ⟪Jr ((Jt (nuc c)) p), Jr ((Jt (nuc c)) p)⟫ ≤ ⟪(Ju (c + 1)) p, Jv p⟫ + 4e-7 * (kin p) p -/ linarith
lemma cou2 (c p) : ⟪Ju (c+1) p, Jv p⟫ ≤ 1.001*cou c p+0.017*⟪Jv p, Jv p⟫ := by
  rw [← ovt (nuc c)]
  --> ⊢ ⟪(Ju (c + 1)) p, Jv p⟫ ≤ 1.001 * cou c p + 17e-3 * ⟪Jv ((Jt (nuc c)) p), Jv ((Jt (nuc c)) p)⟫
  exact (uH' F c p).le (((rH _ _).mul _).add ((ovH _ _).mul _)) ((ane 0).mono fun x h => by
    --> x : E3;  h : x ≠ 0
    --> ⊢ VV ‖x‖ * ((↑((Jt (nuc c)) p)).1 x * (↑((Jt (nuc c)) p)).1 x) ≤ 1.001 * ((↑((Jt (nuc c)) p)).1 x * (↑((Jt (nuc c)) p)).1 x / ‖x‖) + 17e-3 * ((↑((Jt (nuc c)) p)).1 x * (↑((Jt (nuc c)) p)).1 x)
    linear_combination mul_le_mul_of_nonneg_right (VVl F (norm_pos_iff.2 h)) (mul_self_nonneg ((Jt (nuc c) p).1.1 x)))
lemma count (d) (hd : d = 2 ∨ d = 3) (f : Fin 15 → JS) : ∃ c : Fin 15 → ℝ, c ≠ 0 ∧ 0 ≤ qf d (∑ i, c i • f i) (∑ i, c i • f i) := by
  obtain ⟨c, a, b⟩ := count0 (s := 1.001*(oA d+oB d)/8/oK d) (by rcases hd with rfl|rfl <;> norm_num [oA, oB, oK]) fun i => Jt (nuc (d-2)) (f i)
  --> c : Fin 15 → ℝ;  a : c ≠ 0
  --> b : ∀ (q : ↥JS), q = ∑ i, c i • (Jt (nuc (d - 2))) (f i) → 8 * (1.001 * (oA d + oB d) / 8 / oK d) * ⟪Jr q, Jr q⟫ ≤ (kin q) q + (1.001 * (oA d + oB d) / 8 / oK d) ^ 2 * ⟪Jv q, Jv q⟫
  refine ⟨c, a, ?_⟩
  --> ⊢ 0 ≤ ((qf d) (∑ i, c i • f i)) (∑ i, c i • f i)
  have := b (Jt (nuc (d-2)) (∑ i, c i • f i)) (by simp)
  --> this : 8 * (1.001 * (oA d + oB d) / 8 / oK d) * ⟪Jr ((Jt (nuc (d - 2))) (∑ i, c i • f i)), Jr ((Jt (nuc (d - 2))) (∑ i, c i • f i))⟫ ≤ (kin ((Jt (nuc (d - 2))) (∑ i, c i • f i))) ((Jt (nuc (d - 2))) (∑ i, c i • f i)) + (1.001 * (oA d + oB d) / 8 / oK d) ^ 2 * ⟪Jv ((Jt (nuc (d - 2))) (∑ i, c i • f i)), Jv ((Jt (nuc (d - 2))) (∑ i, c i • f i))⟫
  generalize ∑ i, c i • f i = p at *
  --> p : ↥JS
  --> this : … * ⟪Jr ((Jt (nuc (d - 2))) p), Jr ((Jt (nuc (d - 2))) p)⟫ ≤ (kin ((Jt (nuc (d - 2))) p)) ((Jt (nuc (d - 2))) p) + … * ⟪Jv ((Jt (nuc (d - 2))) p), Jv ((Jt (nuc (d - 2))) p)⟫
  --> ⊢ 0 ≤ ((qf d) p) p
  rw [kint, ovt, ← cou] at this
  --> this : … * cou (d - 2) p ≤ (kin p) p + … * ⟪Jv p, Jv p⟫
  have h := cou2 F (d-2) p
  --> h : ⟪(Ju (d - 2 + 1)) p, Jv p⟫ ≤ 1.001 * cou (d - 2) p + 17e-3 * ⟪Jv p, Jv p⟫
  rcases hd with rfl|rfl <;> norm_num [qfa, oA, oB, oK, o0] at this h ⊢ <;> linarith [sq_nonneg ‖Jv p‖]
end
lemma psd_sub {n} {A B : ℕ → ℕ → ℝ} (h : psd n fun i j => A i j-B i j) (x : ℕ → ℝ) : ∑ i ∈ range n, ∑ j ∈ range n, x i*B i j*x j ≤ ∑ i ∈ range n, ∑ j ∈ range n, x i*A i j*x j := by
  simpa only [mul_sub, sub_mul, sum_sub_distrib, sub_nonneg] using h x
lemma diagq (n) (x d : ℕ → ℝ) : ∑ i ∈ range n, ∑ j ∈ range n, x i*(if i = j then d i else 0)*x j = ∑ i ∈ range n, d i*x i^2 :=
  sum_congr rfl fun i hi => by simp [hi]; ring
lemma fext {n} (c : Fin n → ℝ) : ∃ x : ℕ → ℝ, c = fun i : Fin n => x i := ⟨fun i => if h : i < n then c ⟨i,h⟩ else 0, by simp⟩
lemma lehm (q : BF) (sy : ∀ a b, q a b = q b a) (b : ℕ → JS) (h : ∀ f : Fin 15 → JS, ∃ c : Fin 15 → ℝ, c ≠ 0 ∧ 0 ≤ q (∑ i, c i • f i) (∑ i, c i • f i))
    (A : ℕ → ℕ → ℝ) (hA : ∀ i < 14, ∀ j < 14, A i j = q (b i) (b j)) (P : psd 14 fun i j => -A i j-if i = j then 1.001 else 0) (p) : 0 ≤ q p p+∑ j ∈ range 14, q (b j) p^2 := by
  obtain ⟨c, c0, h⟩ := h fun i => if i.1 < 14 then b i else p
  --> c : Fin 15 → ℝ;  c0 : c ≠ 0
  --> h : 0 ≤ (q (∑ i, c i • if ↑i < 14 then b ↑i else p)) (∑ i, c i • if ↑i < 14 then b ↑i else p)
  obtain ⟨x, rfl⟩ := fext c
  --> x : ℕ → ℝ;  c0 : (fun i => x ↑i) ≠ 0
  --> h : 0 ≤ (q (∑ i, (fun i => x ↑i) i • if ↑i < 14 then b ↑i else p)) (∑ i, (fun i => x ↑i) i • if ↑i < 14 then b ↑i else p)
  rw [Fin.sum_univ_eq_sum_range (fun i => x i • if i < 14 then b i else p), sum_range_succ, if_neg (by simp), sum_congr rfl fun i hi => by rw [if_pos (mem_range.1 hi)]] at h
  --> h : 0 ≤ (q (∑ i ∈ range 14, x i • b i + x 14 • p)) (∑ i ∈ range 14, x i • b i + x 14 • p)
  have P := psd_sub P x
  --> P : ∑ i ∈ range 14, ∑ j ∈ range 14, (x i * if i = j then 1.001 else 0) * x j ≤ ∑ i ∈ range 14, ∑ j ∈ range 14, x i * -A i j * x j
  rw [diagq, ← mul_sum] at P
  --> P : 1.001 * ∑ i ∈ range 14, x i ^ 2 ≤ ∑ i ∈ range 14, ∑ j ∈ range 14, x i * -A i j * x j
  have e : ∑ i ∈ range 14, ∑ j ∈ range 14, x i* -A i j*x j = -q (∑ i ∈ range 14, x i • b i) (∑ i ∈ range 14, x i • b i) := by
    simp only [map_sum, map_smul, LinearMap.sum_apply, LinearMap.smul_apply, smul_eq_mul, mul_sum, ← sum_neg_distrib]
    --> ⊢ … = ∑ x_1 ∈ range 14, ∑ x_2 ∈ range 14, -(x x_1 * (x x_2 * (q (b x_2)) (b x_1)))
    exact sum_congr rfl fun i hi => sum_congr rfl fun j hj => by rw [hA i (mem_range.1 hi) j (mem_range.1 hj), sy]; /-> i : ℕ;  hi : i ∈ range 14;  j : ℕ;  hj : j ∈ range 14  ⊢ x i * -(q (b j)) (b i) * x j = -(x i * (x j * (q (b j)) (b i))) -/ ring
  have g : 2*x 14*q (∑ i ∈ range 14, x i • b i) p ≤ ∑ i ∈ range 14, x i^2+x 14^2*∑ j ∈ range 14, q (b j) p^2 := by
    simp only [map_sum, map_smul, LinearMap.sum_apply, LinearMap.smul_apply, smul_eq_mul, mul_sum, ← sum_add_distrib]
    --> ⊢ ∑ i ∈ range 14, 2 * x 14 * (x i * (q (b i)) p) ≤ ∑ x_1 ∈ range 14, (x x_1 ^ 2 + x 14 ^ 2 * (q (b x_1)) p ^ 2)
    exact sum_le_sum fun i _ => by linarith [sq_nonneg (x i-x 14*q (b i) p)]
  generalize ∑ i ∈ range 14, x i • b i = u at *
  --> u : ↥JS;  h : 0 ≤ (q (u + x 14 • p)) (u + x 14 • p)
  --> e : ∑ i ∈ range 14, ∑ j ∈ range 14, x i * -A i j * x j = -(q u) u
  --> g : 2 * x 14 * (q u) p ≤ ∑ i ∈ range 14, x i ^ 2 + x 14 ^ 2 * ∑ j ∈ range 14, (q (b j)) p ^ 2
  simp only [map_add, map_smul, LinearMap.add_apply, LinearMap.smul_apply, smul_eq_mul, sy p u] at h
  --> h : 0 ≤ (q u) u + x 14 * (q u) p + x 14 * ((q u) p + x 14 * (q p) p)
  by_contra! n
  --> n : (q p) p + ∑ j ∈ range 14, (q (b j)) p ^ 2 < 0  ⊢ False
  have s0 : 0 ≤ ∑ i ∈ range 14, x i^2 := by positivity
  have k := mul_nonneg (sq_nonneg (x 14)) (neg_pos.2 n).le
  --> k : 0 ≤ x 14 ^ 2 * -((q p) p + ∑ j ∈ range 14, (q (b j)) p ^ 2)
  have z : x 14^2 ≤ 0 := le_of_not_gt fun a => by linarith [mul_pos a (neg_pos.2 n)]
  have : ∑ i ∈ range 15, x i^2 = 0 := by rw [sum_range_succ]; /-> ⊢ ∑ x_1 ∈ range 14, x x_1 ^ 2 + x 14 ^ 2 = 0 -/ linarith [sq_nonneg (x 14)]
  exact c0 (funext fun i => by simpa using (sum_eq_zero_iff_of_nonneg fun _ _ => sq_nonneg _).1 this i (mem_range.2 i.2))
def lf (r : ℕ) : L2 := vo (kd r) r
section
variable (F : Facts)
include F
lemma Qpos (p) : 0 ≤ qf 1 p p+∑ j ∈ range 28, ⟪lf (m+j), Jv p⟫^2 := by
  have k2 : ∀ j < 14, kd (m+j) = 2 := fun j h => by simp [kd, h]
  have k3 : ∀ j < 14, kd (m+14+j) = 3 := fun j h => by unfold kd nv; /-> j : ℕ;  h : j < 14  ⊢ (if m + 14 + j < m then 0 else if m + 14 + j < m + 14 then 2 else if m + 14 + j < m + 28 then 3 else 1) = 3 -/ split_ifs <;> omega
  have a := lehm (qf 2) (qfs 2) (fun j => vj (m+j)) (count F 2 (by simp)) _ (fun i hi j hj => by rw [ipe F.2.2.2.1.1, k2 i hi, qfv, vo0] <;> unfold nv <;> omega) F.2.2.2.2.1 p
  --> a : 0 ≤ ((qf 2) p) p + ∑ j ∈ range 14, ((qf 2) (vj (m + j))) p ^ 2
  have b := lehm (qf 3) (qfs 3) (fun j => vj (m+14+j)) (count F 3 (by simp)) _ (fun i hi j hj => by rw [ipe F.2.2.2.1.1, k3 i hi, qfv, vo0] <;> unfold nv <;> omega) F.2.2.2.2.2.1 p
  --> b : 0 ≤ ((qf 3) p) p + ∑ j ∈ range 14, ((qf 3) (vj (m + 14 + j))) p ^ 2
  refine (add_nonneg a b).trans_eq ?_
  --> ⊢ ((qf 2) p) p + ∑ j ∈ range 14, ((qf 2) (vj (m + j))) p ^ 2 + (((qf 3) p) p + ∑ j ∈ range 14, ((qf 3) (vj (m + 14 + j))) p ^ 2) = …
  rw [add_add_add_comm, sum_range_add _ 14 14]; congr 1
  --> ⊢ ((qf 2) p) p + ((qf 3) p) p = ((qf 1) p) p
  · norm_num [qfa, oA, oB, oK, o0]; /-> ⊢ 1701 / 5000 * (kin p) p + 19 / 8 * ‖Jv p‖ ^ 2 - 7 * ⟪(Ju 1) p, Jv p⟫ + (39949 / 250000 * (kin p) p + 193 / 200 * ‖Jv p‖ ^ 2 - 3 * ⟪(Ju 2) p, Jv p⟫) = 124999 / 250000 * (kin p) p + 167 / 50 * ‖Jv p‖ ^ 2 - 7 * ⟪(Ju 1) p, Jv p⟫ - 3 * ⟪(Ju 2) p, Jv p⟫ -/ ring
  --> ⊢ … + … = ∑ x ∈ range 14, ⟪lf (m + x), Jv p⟫ ^ 2 + ∑ x ∈ range 14, ⟪lf (m + (14 + x)), Jv p⟫ ^ 2
  congr 1 <;> refine sum_congr rfl fun j hj => ?_ <;> simp only [qfv, lf, ← add_assoc, k2 j (mem_range.1 hj), k3 j (mem_range.1 hj)]
lemma LLe (r s) (a : r < nv) (b : s < nv) : LL r s = ⟪lf r, lf s⟫ := by
  unfold LL; split_ifs <;> rw [ipe F.2.2.2.1.1 _ _ _ (by omega) (by omega)]; rfl; /-> h✝ : ¬s ≤ r  ⊢ ⟪vo (kd s) s, vo (kd r) r⟫ = ⟪lf r, lf s⟫ -/ exact real_inner_comm _ _
lemma oneb (p : JS) (z : ℕ → ℝ) (hz : ∀ r < m, ∑ n ∈ range m, T r n*z n = ⟪lf r, Jv p⟫) :
    ∑ n ∈ range m, lv (lev n)*z n^2 ≤ kin p p/2-7*cou 0 p-3*cou 1 p+3.98*⟪Jv p, Jv p⟫ := by
  obtain ⟨v, v1, v2⟩ : ∃ v : ℕ → ℝ, (∀ n < m, v n = z n) ∧ ∀ j, v (m+j) = ⟪lf (m+j), Jv p⟫ := ⟨fun n => if n < m then z n else ⟪lf n, Jv p⟫, by simp +contextual, by simp⟩
  have nve : nv = m+28 := rfl
  have ty : ∀ r < nv, ∑ n ∈ range nv, Tx r n*v n = ⟪lf r, Jv p⟫ := fun r hr => by
    --> r : ℕ;  hr : r < nv  ⊢ ∑ n ∈ range nv, Tx r n * v n = ⟪lf r, Jv p⟫
    by_cases h : r < m
    --> h : r < m
    · rw [← hz r h, nve, sum_range_add]; simp [Tx, h]; /-> ⊢ (∑ x ∈ range m, if x < m then T r x * v x else 0) = ∑ n ∈ range m, T r n * z n -/ exact sum_congr rfl fun n hn => by simp [mem_range.1 hn, v1]
    --> h : ¬r < m
    · obtain ⟨j, rfl⟩ := Nat.exists_eq_add_of_le (not_lt.1 h); /-> j : ℕ;  hr : m + j < nv;  h : ¬m + j < m  ⊢ ∑ n ∈ range nv, Tx (m + j) n * v n = ⟪lf (m + j), Jv p⟫ -/ simp [Tx, hr, v2]
  have k1 : ∀ n, kd (nv+n) = 1 := fun n => by unfold kd; /-> n : ℕ  ⊢ (if nv + n < m then 0 else if nv + n < m + 14 then 2 else if nv + n < nv then 3 else 1) = 1 -/ split_ifs <;> omega
  obtain ⟨g, hg⟩ : ∃ g : ℕ → L2, ∀ n, g n = ∑ r ∈ range nv, gam n r • lf r := ⟨_, fun _ => rfl⟩
  have ob : ∀ n ∈ range nv, ∀ k ∈ range nv, v n*OB n k*v k = 2*(v n*∑ r ∈ range nv, gam n r*(Tx r k*v k))-1/0.64*⟪v n • g n, v k • g k⟫+2/0.64*⟪v n • g n, v k • vo 1 (nv+k)⟫
      -⟪v n • vo 1 (nv+n), v k • vo 0 (nv+k)⟫-1/0.64*⟪v n • vo 1 (nv+n), v k • vo 1 (nv+k)⟫-∑ j ∈ range 28, (FB j n*v n)*(FB j k*v k)-v n*(if n = k then (if n < m then lv (lev n) else 0) else 0)*v k := by
    intro n hn k hk; rw [mem_range] at hn hk
    --> n : ℕ;  hn : n < nv;  k : ℕ;  hk : k < nv
    have x : ∑ r ∈ range nv, gam n r*XX k r = 2*∑ r ∈ range nv, gam n r*Tx r k+2/0.64*⟪g n, vo 1 (nv+k)⟫-1/0.64*⟪g n, g k⟫ := by
      simp only [hg n, sum_inner, real_inner_smul_left, mul_sum, ← sum_add_distrib, ← sum_sub_distrib]
      --> ⊢ ∑ r ∈ range nv, gam n r * XX k r = ∑ x ∈ range nv, (2 * (gam n x * Tx x k) + 2 / 0.64 * (gam n x * ⟪lf x, vo 1 (nv + k)⟫) - 1 / 0.64 * (gam n x * ⟪lf x, g k⟫))
      refine sum_congr rfl fun r hr => ?_; rw [mem_range] at hr
      --> r : ℕ;  hr : r < nv
      --> ⊢ gam n r * XX k r = 2 * (gam n r * Tx r k) + 2 / 0.64 * (gam n r * ⟪lf r, vo 1 (nv + k)⟫) - 1 / 0.64 * (gam n r * ⟪lf r, g k⟫)
      have : LG k r = ⟪lf r, g k⟫ := by rw [hg, inner_sum]; /-> ⊢ LG k r = ∑ i ∈ range nv, ⟪lf r, gam k i • lf i⟫ -/ exact sum_congr rfl fun s hs => by rw [LLe F r s hr (mem_range.1 hs), real_inner_smul_right]
      rw [XX, this, ipe F.2.2.2.1.1 _ _ _ (by omega) (by omega), ipe F.2.2.2.1.1 _ _ _ (by omega) (by omega), k1, lf]
      --> ⊢ gam n r * (2 * Tx r k + (if r < m then 2 * ⟪vo 1 (nv + k), vo 0 r⟫ else 2 * ⟪vo (kd r) r, vo 1 (nv + k)⟫) / 0.64 - ⟪vo (kd r) r, g k⟫ / 0.64) = 2 * (gam n r * Tx r k) + 2 / 0.64 * (gam n r * ⟪vo (kd r) r, vo 1 (nv + k)⟫) - 1 / 0.64 * (gam n r * ⟪vo (kd r) r, g k⟫)
      split_ifs with h
      --> h : r < m
      --> ⊢ gam n r * (2 * Tx r k + 2 * ⟪vo 1 (nv + k), vo 0 r⟫ / 0.64 - ⟪vo (kd r) r, g k⟫ / 0.64) = …
      · rw [kd, if_pos h, real_inner_comm (vo 0 r)]; /-> ⊢ gam n r * (2 * Tx r k + 2 * ⟪vo 0 r, vo 1 (nv + k)⟫ / 0.64 - ⟪vo 0 r, g k⟫ / 0.64) = 2 * (gam n r * Tx r k) + 2 / 0.64 * (gam n r * ⟪vo 0 r, vo 1 (nv + k)⟫) - 1 / 0.64 * (gam n r * ⟪vo 0 r, g k⟫) -/ ring
      --> h : ¬r < m
      --> ⊢ gam n r * (2 * Tx r k + 2 * ⟪vo (kd r) r, vo 1 (nv + k)⟫ / 0.64 - ⟪vo (kd r) r, g k⟫ / 0.64) = …
      · ring
    rw [OB, x, ipe F.2.2.2.1.1 _ _ _ (by omega) (by omega), ipe F.2.2.2.1.1 _ _ _ (by omega) (by omega), k1, ite_and]
    simp only [real_inner_smul_left, real_inner_smul_right, show ∀ j, FB j n*v n*(FB j k*v k) = FB j n*FB j k*(v n*v k) from fun _ => by ring, ← mul_assoc (gam _ _), ← sum_mul]; ring
  have P := F.2.2.2.2.2.2.1 v
  rw [sum_congr rfl fun n hn => sum_congr rfl (ob n hn)] at P
  --> P : 0 ≤ ∑ n ∈ range nv, ∑ x ∈ range nv, (2 * (v n * ∑ r ∈ range nv, gam n r * (Tx r x * v x)) - 1 / 0.64 * ⟪v n • g n, v x • g x⟫ + 2 / 0.64 * ⟪v n • g n, v x • vo 1 (nv + x)⟫ - ⟪v n • vo 1 (nv + n), v x • vo 0 (nv + x)⟫ - 1 / 0.64 * ⟪v n • vo 1 (nv + n), v x • vo 1 (nv + x)⟫ - ∑ j ∈ range 28, FB j n * v n * (FB j x * v x) - (v n * if n = x then if n < m then lv (lev n) else 0 else 0) * v x)
  simp only [sum_sub_distrib, sum_add_distrib, diagq] at P
  simp only [← mul_sum, ← inner_sum, ← sum_inner] at P
  set G := ∑ n ∈ range nv, v n • g n with eG
  obtain ⟨b, hb⟩ : ∃ b, b = ∑ n ∈ range nv, v n • vj (nv+n) := ⟨_, rfl⟩
  set O := ∑ n ∈ range nv, v n • vo 1 (nv+n) with eO
  have b0 : ∑ n ∈ range nv, v n • vo 0 (nv+n) = Jv b := by simp [hb, vo0]
  have b1 : ∀ q, qf 1 b q = ⟪O, Jv q⟫ := fun q => by simp [hb, eO, qfv, sum_inner, real_inner_smul_left]
  have e1 : ∑ n ∈ range nv, v n*∑ k ∈ range nv, ∑ r ∈ range nv, gam n r*(Tx r k*v k) = ⟪G, Jv p⟫ := by
    simp only [eG, hg, sum_inner, real_inner_smul_left]
    --> ⊢ … = ∑ x ∈ range nv, v x * ∑ x_1 ∈ range nv, gam x x_1 * ⟪lf x_1, Jv p⟫
    refine sum_congr rfl fun n _ => ?_; rw [sum_comm]; congr 1; /-> n : ℕ;  x✝ : n ∈ range nv  ⊢ ∑ y ∈ range nv, ∑ x ∈ range nv, gam n y * (Tx y x * v x) = ∑ x ∈ range nv, gam n x * ⟪lf x, Jv p⟫ -/ exact sum_congr rfl fun r hr => by rw [← mul_sum, ty r (mem_range.1 hr)]
  have e2 : ∑ n ∈ range nv, ∑ k ∈ range nv, ∑ j ∈ range 28, (FB j n*v n)*(FB j k*v k) = ∑ j ∈ range 28, ⟪lf (m+j), Jv (p-b)⟫^2 := by
    rw [sum_comm_cycle]; refine sum_congr rfl fun j hj => ?_; rw [mem_range] at hj
    --> j : ℕ;  hj : j < 28
    --> ⊢ ∑ x ∈ range nv, ∑ y ∈ range nv, FB j x * v x * (FB j y * v y) = ⟪lf (m + j), Jv (p - b)⟫ ^ 2
    rw [← sum_mul_sum, ← sq, map_sub, inner_sub_right, ← b0, inner_sum]; congr 1
    --> ⊢ ∑ i ∈ range nv, FB j i * v i = ⟪lf (m + j), Jv p⟫ - ∑ i ∈ range nv, ⟪lf (m + j), v i • vo 0 (nv + i)⟫
    simp only [FB, sub_mul, sum_sub_distrib]; congr 1
    --> ⊢ ∑ x ∈ range nv, ↑(if m + j = x then 1 else 0) * v x = ⟪lf (m + j), Jv p⟫
    · simp [nve, hj, v2]
    --> ⊢ ∑ x ∈ range nv, ip (m + j) 0 (nv + x) * v x = ∑ i ∈ range nv, ⟪lf (m + j), v i • vo 0 (nv + i)⟫
    · exact sum_congr rfl fun n hn => by rw [mem_range] at hn; /-> n : ℕ;  hn : n < nv  ⊢ ip (m + j) 0 (nv + n) * v n = ⟪lf (m + j), v n • vo 0 (nv + n)⟫ -/ rw [ipe F.2.2.2.1.1 _ _ _ (by omega) (by omega), real_inner_smul_right, mul_comm, lf]
  have e3 : ∑ n ∈ range nv, (if n < m then lv (lev n) else 0)*v n^2 = ∑ n ∈ range m, lv (lev n)*z n^2 := by rw [nve, sum_range_add]; simp; /-> ⊢ (∑ x ∈ range m, if x < m then lv (lev x) * v x ^ 2 else 0) = ∑ n ∈ range m, lv (lev n) * z n ^ 2 -/ exact sum_congr rfl fun n hn => by simp [mem_range.1 hn, v1]
  rw [e1, e2, e3, b0] at P
  --> P : 0 ≤ 2 * ⟪G, Jv p⟫ - 1 / 0.64 * ⟪G, G⟫ + 2 / 0.64 * ⟪G, O⟫ - ⟪O, Jv b⟫ - 1 / 0.64 * ⟪O, O⟫ - ∑ j ∈ range 28, ⟪lf (m + j), Jv (p - b)⟫ ^ 2 - ∑ n ∈ range m, lv (lev n) * z n ^ 2
  have Q := Qpos F (p-b)
  --> Q : 0 ≤ ((qf 1) (p - b)) (p - b) + ∑ j ∈ range 28, ⟪lf (m + j), Jv (p - b)⟫ ^ 2
  rw [LinearMap.map_sub₂, map_sub (qf 1 p), map_sub (qf 1 b), qfs 1 p b, b1, b1, qfa] at Q
  --> Q : 0 ≤ oK 1 * (kin p) p + o0 1 * ⟪Jv p, Jv p⟫ - oA 1 * ⟪(Ju 1) p, Jv p⟫ - oB 1 * ⟪(Ju 2) p, Jv p⟫ - ⟪O, Jv p⟫ - (⟪O, Jv p⟫ - ⟪O, Jv b⟫) + …
  rw [show oK 1 = 0.499996 by simp [oK], show o0 1 = 3.34 by simp [o0], show oA 1 = 7 by simp [oA], show oB 1 = 3 by simp [oB]] at Q
  --> Q : 0 ≤ 0.499996 * (kin p) p + 3.34 * ⟪Jv p, Jv p⟫ - 7 * ⟪(Ju 1) p, Jv p⟫ - 3 * ⟪(Ju 2) p, Jv p⟫ - ⟪O, Jv p⟫ - (⟪O, Jv p⟫ - ⟪O, Jv b⟫) + …
  have S := real_inner_self_nonneg (x := O-G+(0.64:ℝ) • Jv p)
  --> S : 0 ≤ ⟪O - G + 0.64 • Jv p, O - G + 0.64 • Jv p⟫
  rw [real_inner_add_add_self, real_inner_sub_sub_self] at S
  --> S : 0 ≤ ⟪O, O⟫ - 2 * ⟪O, G⟫ + ⟪G, G⟫ + 2 * ⟪O - G, 0.64 • Jv p⟫ + ⟪0.64 • Jv p, 0.64 • Jv p⟫
  simp only [real_inner_smul_left, real_inner_smul_right, inner_sub_left] at S
  --> S : 0 ≤ ⟪O, O⟫ - 2 * ⟪O, G⟫ + ⟪G, G⟫ + 2 * (0.64 * ⟪O, Jv p⟫ - 0.64 * ⟪G, Jv p⟫) + 0.64 * (0.64 * ⟪Jv p, Jv p⟫)
  have := couu F 0 p; have := couu F 1 p
  --> this✝ : cou 0 p ≤ ⟪(Ju (0 + 1)) p, Jv p⟫ + 4e-7 * (kin p) p
  --> this : cou 1 p ≤ ⟪(Ju (1 + 1)) p, Jv p⟫ + 4e-7 * (kin p) p
  linarith [real_inner_comm O G]
lemma lfe {r} (h : r < m) : lf r = Jv (cj (cl r)) := by simp [lf, kd, h, vo, F.2.2.2.1.2 r h, ov0]
end
def It (t : ℝ) (f g : ℝ → ℝ) := ∫ x, f x*∫ y, g y*exp (-t*(x-y)^2)
lemma ikern {X} [MeasureSpace X] [SigmaFinite (volume : Measure X)] {f g : X → ℝ} (a : Integrable f) (b : Integrable g) {t : ℝ} (h : 0 ≤ t) (d : X×X → ℝ) (md : Measurable d) :
    Integrable fun p : X×X => f p.1*g p.2*exp (-t*d p^2) :=
  (a.mul_prod b).mul_bdd (c := 1) (Measurable.aestronglyMeasurable (by fun_prop)) (.of_forall fun x => by simpa using mul_nonneg h (sq_nonneg _))
lemma Its {t f g} (h : 0 ≤ t) (a : Integrable f) (b : Integrable g) : It t f g = It t g f := by
  simp only [It, ← integral_const_mul, ← mul_assoc]
  --> ⊢ ∫ (x : ℝ) (a : ℝ), f x * g a * rexp (-t * (x - a) ^ 2) = ∫ (x : ℝ) (a : ℝ), g x * f a * rexp (-t * (x - a) ^ 2)
  rw [integral_integral_swap (ikern a b h (fun p => p.1-p.2) (by fun_prop))]
  --> ⊢ ∫ (y : ℝ) (x : ℝ), f x * g y * rexp (-t * (x - y) ^ 2) = …
  congr 1; ext x; congr 1; ext y; rw [sub_sq_comm]; /-> x y : ℝ  ⊢ f y * g x * rexp (-t * (x - y) ^ 2) = g x * f y * rexp (-t * (x - y) ^ 2) -/ ring
def PF (P : ℕ) (x : ℝ) := fn (ex (sa (psp P))) (cen (sc (sa (psp P)))) (pdi P) x*fn (ex (sb (psp P))) (cen (sc (sb (psp P)))) (pdj P) x
lemma pe0 (s) : 0 < pe s := add_pos (ex0 _) (ex0 _)
lemma PFe (P x) : PF P x = ∑ k ∈ range (pdj P+1), pc P k*((x-cen (sc (sa (psp P))))^(pdi P+k)*exp (-pe (psp P)*(x-pm (psp P))^2)) := by
  rw [PF, fn, fn, mul_mul_mul_comm, gprod (pe0 _), binom x (cen (sc (sa (psp P)))) _ (pdj P), mul_sum, sum_mul]
  exact sum_congr rfl fun k _ => by simp only [pc, pe, pm, bino, dce, pow_add]; /-> k : ℕ;  x✝ : k ∈ range (pdj P + 1)  ⊢ (long) -/ ac_rfl
lemma PFi (P) : Integrable (PF P) := by
  rw [funext (PFe P)]; /-> ⊢ Integrable (fun x => ∑ k ∈ range (pdj P + 1), pc P k * ((x - cen (sc (sa (psp P)))) ^ (pdi P + k) * rexp (-pe (psp P) * (x - pm (psp P)) ^ 2))) volume -/ exact (HI.sum _ fun k _ => (G1H _ _ _ (pe0 _)).mul _).1
lemma G1b (n N : ℕ) (h : n ≤ N) {p : ℝ} (hp : 0 < p) (u d : ℝ) : G1 n p (u+d) = ∑ l ∈ range (N+1), n.choose l*d^l*G1 (n-l) p u := by
  have := (G1H n (-d) u hp).eq (HI.sum (range (n+1)) fun l _ => (G1H (n-l) 0 u hp).mul (n.choose l*d^l)) (.of_forall fun x => by
    --> x : ℝ
    --> ⊢ (x - -d) ^ n * rexp (-p * (x - u) ^ 2) = ∑ i ∈ range (n + 1), ↑(n.choose i) * d ^ i * ((x - 0) ^ (n - i) * rexp (-p * (x - u) ^ 2))
    rw [sub_neg_eq_add, add_comm, add_pow, sum_mul]; /-> ⊢ ∑ i ∈ range (n + 1), d ^ i * x ^ (n - i) * ↑(n.choose i) * rexp (-p * (x - u) ^ 2) = … -/ exact sum_congr rfl fun _ _ => by rw [sub_zero]; /-> x✝ : x✝¹ ∈ range (n + 1)  ⊢ d ^ x✝¹ * x ^ (n - x✝¹) * ↑(n.choose x✝¹) * rexp (-p * (x - u) ^ 2) = ↑(n.choose x✝¹) * d ^ x✝¹ * (x ^ (n - x✝¹) * rexp (-p * (x - u) ^ 2)) -/ ring)
  --> this : G1 n p (u - -d) = ∑ i ∈ range (n + 1), ↑(n.choose i) * d ^ i * G1 (n - i) p (u - 0)
  rw [sub_neg_eq_add, sub_zero] at this; rw [this]
  --> this : G1 n p (u + d) = ∑ i ∈ range (n + 1), ↑(n.choose i) * d ^ i * G1 (n - i) p u
  --> ⊢ ∑ i ∈ range (n + 1), ↑(n.choose i) * d ^ i * G1 (n - i) p u = …
  exact sum_subset (range_mono (by omega)) fun l _ k => by simp [Nat.choose_eq_zero_of_lt (show n < l by simpa using k)]
lemma JJe (s r t n) : JJ s r t n = G2 n (cen (sc (sa s))) (pe s) (pm s) (pe r*rt t/(pe r+rt t)) (pm r) := by
  unfold JJ Jq; /-> ⊢ (if n ≤ spd s + spd r then if n ≤ spd s + spd r then J0 s r t n else 0 else J0 s r t n) = … -/ split_ifs <;> rfl
lemma ZZe (P Q t) (h : 0 ≤ rt t) : ZZ P Q t = rc t*It (rt t) (PF P) (PF Q) := by
  have q0 := pe0 (psp Q); have p0 := pe0 (psp P)
  --> q0 : 0 < pe (psp Q);  p0 : 0 < pe (psp P)
  have hp : 0 < pe (psp Q)+rt t := by positivity
  have A : ∀ c x, rc t*∫ y, PF Q y*exp (-rt t*(x-y)^2) = ∑ l ∈ range (pdi Q+pdj Q+1), qc Q t c l*((x-cen c)^l*exp (-(pe (psp Q)*rt t/(pe (psp Q)+rt t))*(x-pm (psp Q))^2)) := by
    intro c x
    --> c : ℕ;  x : ℝ
    simp only [PFe, sum_mul, mul_assoc (pc _ _), mul_assoc (_^(pdi Q+_)), sub_sq_comm x]
    --> ⊢ rc t * ∫ (y : ℝ), ∑ x_1 ∈ range (pdj Q + 1), pc Q x_1 * ((y - cen (sc (sa (psp Q)))) ^ (pdi Q + x_1) * (rexp (-pe (psp Q) * (y - pm (psp Q)) ^ 2) * rexp (-rt t * (y - x) ^ 2))) = ∑ x_1 ∈ range (pdi Q + pdj Q + 1), qc Q t c x_1 * ((x - cen c) ^ x_1 * rexp (… * (pm (psp Q) - x) ^ 2))
    rw [(HI.sum _ fun k _ => (G2H _ _ _ _ hp).mul _).2]
    --> ⊢ rc t * ∑ i ∈ range (pdj Q + 1), pc Q i * G2 (pdi Q + i) (cen (sc (sa (psp Q)))) (pe (psp Q)) (pm (psp Q)) (rt t) x = …
    simp only [qc, mul_sum, sum_mul]; rw [sum_comm]; refine sum_congr rfl fun k hk => ?_
    --> k : ℕ;  hk : k ∈ range (pdj Q + 1)
    --> ⊢ rc t * (pc Q k * G2 (pdi Q + k) (cen (sc (sa (psp Q)))) (pe (psp Q)) (pm (psp Q)) (rt t) x) = ∑ x_1 ∈ range (pdi Q + pdj Q + 1), rc t * (pc Q k * ↑((pdi Q + k).choose x_1) * (rt t / (pe (psp Q) + rt t)) ^ x_1 * G1 (pdi Q + k - x_1) (pe (psp Q) + rt t) ((pe (psp Q) * pm (psp Q) + rt t * cen c) / (pe (psp Q) + rt t) - cen (sc (sa (psp Q))))) * …
    rw [G2, show (pe (psp Q)*pm (psp Q)+rt t*x)/(pe (psp Q)+rt t)-cen (sc (sa (psp Q))) = ((pe (psp Q)*pm (psp Q)+rt t*cen c)/(pe (psp Q)+rt t)-cen (sc (sa (psp Q))))+rt t/(pe (psp Q)+rt t)*(x-cen c) by ring,
      G1b _ (pdi Q+pdj Q) (by simp at hk; omega) hp]
    simp only [mul_sum, mul_pow]; exact sum_congr rfl fun _ _ => by ac_rfl
  rw [It, ← integral_const_mul]; simp only [mul_left_comm (rc t), A (sc (sa (psp P))), ZZ, JJe]
  --> ⊢ ∑ x ∈ range (pdj P + 1), pc P x * ∑ x_1 ∈ range (pdi Q + pdj Q + 1), qc Q t (sc (sa (psp P))) x_1 * G2 (pdi P + x + x_1) (cen (sc (sa (psp P)))) (pe (psp P)) (pm (psp P)) (pe (psp Q) * rt t / (pe (psp Q) + rt t)) (pm (psp Q)) = ∫ (a : ℝ), PF P a * ∑ l ∈ range (pdi Q + pdj Q + 1), qc Q t (sc (sa (psp P))) l * ((a - cen (sc (sa (psp P)))) ^ l * rexp (-(pe (psp Q) * rt t / (pe (psp Q) + rt t)) * (a - pm (psp Q)) ^ 2))
  refine ((HI.sum _ fun k _ => (HI.sum _ fun l _ => (G2H _ _ _ _ (by positivity)).mul _).mul _).cg (fun x => ?_) rfl).2.symm
  --> x : ℝ
  --> ⊢ PF P x * ∑ l ∈ range (pdi Q + pdj Q + 1), qc Q t (sc (sa (psp P))) l * ((x - cen (sc (sa (psp P)))) ^ l * rexp (… * (x - pm (psp Q)) ^ 2)) = ∑ i ∈ range (pdj P + 1), pc P i * ∑ i_1 ∈ range (pdi Q + pdj Q + 1), qc Q t (sc (sa (psp P))) i_1 * ((x - cen (sc (sa (psp P)))) ^ (pdi P + i + i_1) * (rexp (-pe (psp P) * (x - pm (psp P)) ^ 2) * rexp (-(pe (psp Q) * rt t / (pe (psp Q) + rt t)) * (x - pm (psp Q)) ^ 2)))
  rw [PFe, sum_mul_sum]; simp only [mul_sum]; exact sum_congr rfl fun _ _ => sum_congr rfl fun _ _ => by simp only [pow_add]; /-> x✝² : x✝³ ∈ range (pdj P + 1);  x✝ : x✝¹ ∈ range (pdi Q + pdj Q + 1)  ⊢ (long) -/ ac_rfl
lemma Zte (P Q t) (h : 0 ≤ rt t) : Zt (za P Q) (zb P Q) t = rc t*It (rt t) (PF P) (PF Q) := by
  have : Zt (za P Q) (zb P Q) t = ZZ (max P Q) (min P Q) t := by
    unfold Zt za zb; /-> ⊢ (if (if hP ≤ max P Q then min P Q else 2 * hP - min P Q) ≤ (if hP ≤ max P Q then max P Q - hP else hP - 1 - max P Q) + hP then ZZ ((if hP ≤ max P Q then max P Q - hP else hP - 1 - max P Q) + hP) (if hP ≤ max P Q then min P Q else 2 * hP - min P Q) t else ZZ (hP - 1 - if hP ≤ max P Q then max P Q - hP else hP - 1 - max P Q) (2 * hP - if hP ≤ max P Q then min P Q else 2 * hP - min P Q) t) = ZZ (max P Q) (min P Q) t -/ split_ifs <;> first | omega | (congr 1 <;> omega)
  rw [this, ZZe _ _ _ h]; /-> ⊢ rc t * It (rt t) (PF (max P Q)) (PF (min P Q)) = rc t * It (rt t) (PF P) (PF Q) -/ rcases le_total P Q with k|k <;> simp [k, Its h (PFi P) (PFi Q)]
lemma okpe {P i j c} (h : okp P i j c = 1) (x) : PF P x = fn (ex (bs i)) (cen (cz i c)) (dg i c) x*fn (ex (bs j)) (cen (cz j c)) (dg j c) x := by
  unfold okp at h; split_ifs at h with k
  --> k : sx (sa (psp P)) = sx (bs i) ∧ sx (sb (psp P)) = sx (bs j) ∧ sc (sa (psp P)) = cz i c ∧ sc (sb (psp P)) = cz j c ∧ (pdi P = dg i c ∧ pdj P = dg j c ∨ cz i c = cz j c ∧ pdi P + pdj P = dg i c + dg j c)
  --> h : 1 = 1
  obtain ⟨a, b, d, e, f|f⟩ := k
  --> a : sx (sa (psp P)) = sx (bs i);  b : sx (sb (psp P)) = sx (bs j);  d : sc (sa (psp P)) = cz i c
  --> e : sc (sb (psp P)) = cz j c;  f : pdi P = dg i c ∧ pdj P = dg j c
  · simp only [PF, ex, a, b, d, e, f]
  --> a : sx (sa (psp P)) = sx (bs i);  b : sx (sb (psp P)) = sx (bs j);  d : sc (sa (psp P)) = cz i c
  --> e : sc (sb (psp P)) = cz j c;  f : cz i c = cz j c ∧ pdi P + pdj P = dg i c + dg j c
  · simp only [PF, ex, a, b, d, e, f.1, fn]; /-> ⊢ (x - cen (cz j c)) ^ pdi P * rexp (-(|sx (bs i)| + 1 / 10 ^ 40) * (x - cen (cz j c)) ^ 2) * ((x - cen (cz j c)) ^ pdj P * rexp (-(|sx (bs j)| + 1 / 10 ^ 40) * (x - cen (cz j c)) ^ 2)) = (x - cen (cz j c)) ^ dg i c * rexp (-(|sx (bs i)| + 1 / 10 ^ 40) * (x - cen (cz j c)) ^ 2) * ((x - cen (cz j c)) ^ dg j c * rexp (-(|sx (bs j)| + 1 / 10 ^ 40) * (x - cen (cz j c)) ^ 2)) -/ rw [mul_mul_mul_comm, ← pow_add, f.2, pow_add, mul_mul_mul_comm]
lemma P3I (f g h) : ∫ x, P3 f g h x = (∫ x, f x)*(∫ x, g x)*∫ x, h x := by
  have := integral_fintype_prod_volume_eq_prod ![f,g,fun x => h (x+0.63)]
  --> this : ∫ (x : Fin (Nat.succ 0).succ.succ → ℝ), ∏ i, ![f, g, fun x => h (x + 0.63)] i (x i) = ∏ i, ∫ (x : ℝ), ![f, g, fun x => h (x + 0.63)] i x
  rw [← MeasurePreserving.integral_comp' (f := MeasurableEquiv.toLp 2 (Fin 3 → ℝ)) (PiLp.volume_preserving_toLp _)]
  --> ⊢ ∫ (x : Fin 3 → ℝ), P3 f g h ((MeasurableEquiv.toLp 2 (Fin 3 → ℝ)) x) ∂volume = …
  simpa [Fin.prod_univ_three, P3, integral_add_right_eq_self] using this
def cp (i : ℕ) := ch (cl i)
lemma cpD (i) : Dec (cp i) := prD ..
@[fun_prop] lemma cpC (i) : Continuous (cp i) := by unfold cp ch pr P3 fn; /-> ⊢ Continuous fun x => (x.ofLp 0 - 0) ^ bx (cl i) * rexp (-ex (bs (cl i)) * (x.ofLp 0 - 0) ^ 2) * ((x.ofLp 1 - 0) ^ bw (cl i) * rexp (-ex (bs (cl i)) * (x.ofLp 1 - 0) ^ 2)) * ((x.ofLp 2 + 0.63 - cen (sc (bs (cl i)))) ^ bz (cl i) * rexp (-ex (bs (cl i)) * (x.ofLp 2 + 0.63 - cen (sc (bs (cl i)))) ^ 2)) -/ fun_prop
lemma eriH (F : Facts) {i j k l} (hi : i < m) (hj : j < m) (hk : k < m) (hl : l < m) : HI (fun p : E3×E3 => cp i p.1*cp j p.2*(cp k p.1*cp l p.2)*RR ‖p.1-p.2‖) (eri i j k l) := by
  have A : ∀ i < m, ∀ j < m, ∀ x, cp i x*cp j x = P3 (PF (px i j 0)) (PF (px i j 1)) (PF (px i j 2)) x := fun i hi j hj x => by
    --> hi✝ : i✝ < m;  hj✝ : j✝ < m;  x : E3
    --> ⊢ cp i x * cp j x = P3 (PF (px i j 0)) (PF (px i j 1)) (PF (px i j 2)) x
    have := fun c hc x => (F.2.2.2.2.2.2.2.2.2.1 i hi j hj c hc).elim (okpe · x) fun h => (okpe h x).trans (mul_comm _ _)
    --> this : ∀ c < 3, ∀ (x : ℝ), PF (px i j c) x = fn (ex (bs (cl i))) (cen (cz (cl i) c)) (dg (cl i) c) x * fn (ex (bs (cl j))) (cen (cz (cl j) c)) (dg (cl j) c) x
    simp [P3, this, cp, ch, pr, cz, dg, cen]; ring
  simp only [RR, mul_sum, eri, zzz]
  --> ⊢ HI (fun p => ∑ i_1 ∈ range 12, … * (rc i_1 ^ 3 * rexp (-rt i_1 * ‖p.1 - p.2‖ ^ 2))) (∑ t ∈ range 12, Zt (za (px i k 0) (px j l 0)) (zb (px i k 0) (px j l 0)) t * Zt (za (px i k 1) (px j l 1)) (zb (px i k 1) (px j l 1)) t * Zt (za (px i k 2) (px j l 2)) (zb (px i k 2) (px j l 2)) t)
  refine .sum _ fun t ht => ?_
  --> t : ℕ;  ht : t ∈ range 12  ⊢ HI (fun p => … * (rc t ^ 3 * rexp (-rt t * ‖p.1 - p.2‖ ^ 2))) (… * …)
  have h := (F.2.2.1.1 t (mem_range.1 ht)).1
  --> h : 0 ≤ rt t
  have I := ikern ((cpD i).ii (cpD k)).1 ((cpD j).ii (cpD l)).1 h (fun p => ‖p.1-p.2‖) (by fun_prop)
  --> I : Integrable (fun p => cp i p.1 * cp k p.1 * (cp j p.2 * cp l p.2) * rexp (-rt t * ‖p.1 - p.2‖ ^ 2)) volume
  refine (HI.mul ⟨I, integral_prod _ I⟩ (rc t^3)).cg (fun x => by ring) ?_
  --> ⊢ … * … = rc t ^ 3 * ∫ (x : E3) (y : E3), cp i (x, y).1 * cp k (x, y).1 * (cp j (x, y).2 * cp l (x, y).2) * rexp (-rt t * ‖(x, y).1 - (x, y).2‖ ^ 2)
  have B : ∀ a b c (x y : E3), P3 a b c y*exp (-rt t*‖x-y‖^2) = P3 (fun z => a z*exp (-rt t*(x 0-z)^2)) (fun z => b z*exp (-rt t*(x 1-z)^2)) (fun z => c z*exp (-rt t*(x 2+0.63-z)^2)) y := by
    intros; simp only [P3, nsq, PiLp.sub_apply, mul_add, exp_add, add_sub_add_right_eq_sub]; ring
  simp only [A i hi k hk, A j hj l hl, Zte _ _ _ h, mul_assoc (P3 _ _ _ _), integral_const_mul, B, P3I]
  rw [show ∀ a b c : ℝ, rc t*a*(rc t*b)*(rc t*c) = rc t^3*(a*b*c) by intros; /-> a✝ b✝ c✝ : ℝ  ⊢ rc t * a✝ * (rc t * b✝) * (rc t * c✝) = rc t ^ 3 * (a✝ * b✝ * c✝) -/ ring]
  simp only [It]; rw [← P3I]; congr 2; ext x; simp only [P3]; /-> x : E3  ⊢ (long) -/ ac_rfl
lemma HI.sw {f : E3×E3 → ℝ} {v} (h : HI f v) : HI (fun p : E3×E3 => f p.swap) v := ⟨h.1.swap, (integral_prod_swap f).trans h.2⟩
def gt1 (k u : ℕ) (p : E3×E3) := gc k u*(cp (gi k u) p.1*cp (gj k u) p.2+sg k*(cp (gj k u) p.1*cp (gi k u) p.2))
def gk (k : ℕ) (p : E3×E3) := ∑ u ∈ range (gn k), gt1 k u p
lemma GrH (F : Facts) {k l} (hk : k < K) (hl : l < K) : HI (fun p => gk k p*gk l p*RR ‖p.1-p.2‖) (Gr (max k l) (min k l)) := by
  wlog o : l ≤ k
  --> this : Facts → ∀ {k l : ℕ}, k < K → l < K → l ≤ k → HI (fun p => gk k p * gk l p * RR ‖p.1 - p.2‖) (Gr (max k l) (min k l))
  --> o : ¬l ≤ k
  · exact (this F hl hk (by omega)).cg (fun _ => by ring) (by rw [max_comm, min_comm])
  --> o : l ≤ k
  rw [max_eq_left o, min_eq_right o]
  --> ⊢ HI (fun p => gk k p * gk l p * RR ‖p.1 - p.2‖) (Gr k l)
  have A : ∀ u < gn k, ∀ v < gn l, HI (fun p => gt1 k u p*gt1 l v p*RR ‖p.1-p.2‖) (if sg k = sg l then 2*(gc k u*gel k l u v) else 0) := by
    intro u hu v hv
    --> u : ℕ;  hu : u < gn k;  v : ℕ;  hv : v < gn l
    obtain ⟨a, b⟩ := (F.2.2.2.2.2.2.2.2.2.2.1 k hk).2 u hu; obtain ⟨c, d⟩ := (F.2.2.2.2.2.2.2.2.2.2.1 l hl).2 v hv
    --> a : gi k u < m;  b : gj k u < m;  c : gi l v < m;  d : gj l v < m
    have h := (eriH F a b c d).add ((eriH F a b d c).mul (sg l))
    --> h : HI (fun x => cp (gi k u) x.1 * cp (gj k u) x.2 * (cp (gi l v) x.1 * cp (gj l v) x.2) * RR ‖x.1 - x.2‖ + sg l * (cp (gi k u) x.1 * cp (gj k u) x.2 * (cp (gj l v) x.1 * cp (gi l v) x.2) * RR ‖x.1 - x.2‖)) (eri (gi k u) (gj k u) (gi l v) (gj l v) + sg l * eri (gi k u) (gj k u) (gj l v) (gi l v))
    refine ((h.add (h.sw.mul (sg k*sg l))).mul (gc k u*gc l v)).cg (fun p => ?_) ?_
    --> p : E3 × E3  ⊢ (long)
    · simp only [gt1, Prod.fst_swap, Prod.snd_swap, norm_sub_rev p.2]; rcases (F.2.2.2.2.2.2.2.2.2.2.1 l hl).1 with e|e <;> rw [e] <;> ring
    --> ⊢ … = gc k u * gc l v * (eri (gi k u) (gj k u) (gi l v) (gj l v) + sg l * eri (gi k u) (gj k u) (gj l v) (gi l v) + sg k * sg l * (eri (gi k u) (gj k u) (gi l v) (gj l v) + sg l * eri (gi k u) (gj k u) (gj l v) (gi l v)))
    · unfold gel; /-> ⊢ (if sg k = sg l then 2 * (gc k u * (gc l v * (… + sg k * …))) else 0) = gc k u * gc l v * (… + … + sg k * sg l * (eri (gi k u) (gj k u) (gi l v) (gj l v) + sg l * eri (gi k u) (gj k u) (gj l v) (gi l v))) -/ rcases (F.2.2.2.2.2.2.2.2.2.2.1 l hl).1 with e|e <;> rcases (F.2.2.2.2.2.2.2.2.2.2.1 k hk).1 with f|f <;> rw [e, f] <;> norm_num <;> ring
  let I := fun u v => ∫ p, gt1 k u p*gt1 l v p*RR ‖p.1-p.2‖
  have B : ∀ u < gn k, ∀ v < gn l, I u v = _ := fun u hu v hv => (A u hu v hv).2
  --> B : ∀ u < gn k, ∀ v < gn l, I u v = if sg k = sg l then 2 * (gc k u * gel k l u v) else 0
  refine (HI.sum (range (gn k)) fun u hu => HI.sum (range (gn l)) (u := I u) fun v hv => .of (A u (mem_range.1 hu) v (mem_range.1 hv)).1).cg (fun p => by rw [gk, gk, sum_mul_sum]; simp only [sum_mul]) ?_
  --> ⊢ Gr k l = ∑ i ∈ range (gn k), ∑ i_1 ∈ range (gn l), I i i_1
  rw [Gr, mul_sum]
  --> ⊢ ∑ i ∈ range (gn k), 2 * (gc k i * gw i k l) = ∑ i ∈ range (gn k), ∑ i_1 ∈ range (gn l), I i i_1
  by_cases e : k = l
  --> e : k = l
  · subst e; rw [← tri _ I fun a b => by simp only [I, mul_comm (gt1 k a _)]]
    --> hl : k < K;  o : k ≤ k
    --> A : ∀ u < gn k, ∀ v < gn k, HI (fun p => gt1 k u p * gt1 k v p * RR ‖p.1 - p.2‖) (if sg k = sg k then 2 * (gc k u * gel k k u v) else 0)
    --> B : ∀ u < gn k, ∀ v < gn k, I u v = if sg k = sg k then 2 * (gc k u * gel k k u v) else 0
    --> ⊢ ∑ i ∈ range (gn k), 2 * (gc k i * gw i k k) = ∑ i ∈ range (gn k), (I i i + 2 * ∑ j ∈ range i, I i j)
    refine sum_congr rfl fun u hu => ?_; rw [mem_range] at hu
    --> u : ℕ;  hu : u < gn k  ⊢ 2 * (gc k u * gw u k k) = I u u + 2 * ∑ j ∈ range u, I u j
    rw [B u hu u hu, sum_congr rfl fun v hv => B u hu v ((mem_range.1 hv).trans hu)]; simp [gw, hu, ← mul_sum]; /-> ⊢ 2 * (gc k u * (gel k k u u + 2 * ∑ v ∈ range u, gel k k u v)) = 2 * (gc k u * gel k k u u) + 2 * (2 * (gc k u * ∑ v ∈ range u, gel k k u v)) -/ ring
  --> e : ¬k = l
  · refine sum_congr rfl fun u hu => ?_; rw [mem_range] at hu
    --> u : ℕ;  hu : u < gn k  ⊢ 2 * (gc k u * gw u k l) = ∑ i ∈ range (gn l), I u i
    rw [sum_congr rfl fun v hv => B u hu v (mem_range.1 hv)]; /-> ⊢ 2 * (gc k u * gw u k l) = ∑ v ∈ range (gn l), if sg k = sg l then 2 * (gc k u * gel k l u v) else 0 -/ simp [gw, hu, e, o, ← mul_sum]
lemma dual {n : ℕ} (A S : ℕ → ℕ → ℝ) (h : psd n fun i j => (∑ a ∈ range n, A i a*A j a)-if i = j then tiny else 0) (k : psd n fun i j => (∑ a ∈ range n, A i a*A j a)-S i j) :
    ∃ B : ℕ → ℕ → ℝ, (∀ (u : ℕ → ℝ), ∀ r < n, ∑ a ∈ range n, A r a*∑ i ∈ range n, B a i*u i = u r) ∧
      ∀ (u : ℕ → ℝ) (E : ℝ), (∀ y : ℕ → ℝ, 2*∑ i ∈ range n, y i*u i-∑ i ∈ range n, ∑ j ∈ range n, y i*S i j*y j ≤ E) → ∑ a ∈ range n, (∑ i ∈ range n, B a i*u i)^2 ≤ E := by
  let M : Matrix (Fin n) (Fin n) ℝ := .of fun i j => A i j
  have q : ∀ y : ℕ → ℝ, ∑ i ∈ range n, ∑ j ∈ range n, y i*(∑ a ∈ range n, A i a*A j a)*y j = ∑ a, Matrix.vecMul (fun i : Fin n => y i) M a^2 := fun y => by
    --> y : ℕ → ℝ
    --> ⊢ ∑ i ∈ range n, ∑ j ∈ range n, (y i * ∑ a ∈ range n, A i a * A j a) * y j = ∑ a, Matrix.vecMul (fun i => y ↑i) M a ^ 2
    simp only [sum_range, Matrix.vecMul, dotProduct, sq, mul_sum, sum_mul, M, Matrix.of_apply]; rw [sum_comm_cycle]; congr! 3; /-> x✝² : Fin n;  a✝² : x✝² ∈ univ;  x✝¹ : Fin n;  a✝¹ : x✝¹ ∈ univ;  x✝ : Fin n;  a✝ : x✝ ∈ univ  ⊢ y ↑x✝¹ * (A ↑x✝¹ ↑x✝² * A ↑x✝ ↑x✝²) * y ↑x✝ = y ↑x✝ * A ↑x✝ ↑x✝² * (y ↑x✝¹ * A ↑x✝¹ ↑x✝²) -/ ring
  have d : IsUnit M.det := isUnit_iff_ne_zero.2 fun d => by
    --> d : M.det = 0  ⊢ False
    obtain ⟨v, a, b⟩ := Matrix.exists_vecMul_eq_zero_iff.2 d
    --> v : Fin n → ℝ;  a : v ≠ 0;  b : Matrix.vecMul v M = 0
    obtain ⟨y, rfl⟩ := fext v
    --> y : ℕ → ℝ;  a : (fun i => y ↑i) ≠ 0;  b : Matrix.vecMul (fun i => y ↑i) M = 0
    have := psd_sub h y; rw [diagq, q, b] at this
    --> this : ∑ i ∈ range n, tiny * y i ^ 2 ≤ ∑ a, 0 a ^ 2
    have t : 0 < tiny := by unfold tiny; /-> ⊢ 0 < 1 / 10 ^ 100 -/ positivity
    obtain ⟨i, hi⟩ := Function.ne_iff.1 a; have hi : y i ≠ 0 := hi
    --> i : Fin n
    exact this.not_gt (lt_of_le_of_lt (by simp) (sum_pos' (fun _ _ => by positivity) ⟨i, mem_range.2 i.2, by positivity⟩))
  obtain ⟨B, hB⟩ : ∃ B : ℕ → ℕ → ℝ, ∀ a i : Fin n, B a i = M⁻¹ a i := ⟨fun a i => if h : a < n ∧ i < n then M⁻¹ ⟨a,h.1⟩ ⟨i,h.2⟩ else 0, by simp⟩
  refine ⟨B, fun u r hr => ?_, fun u E H => ?_⟩ <;> simp only [sum_range, hB]
  --> u : ℕ → ℝ;  r : ℕ;  hr : r < n  ⊢ ∑ x, A r ↑x * ∑ x_1, M⁻¹ x x_1 * u ↑x_1 = u r
  · exact congrFun (show M.mulVec (M⁻¹.mulVec fun i => u i) = fun i : Fin n => u i by rw [Matrix.mulVec_mulVec, M.mul_nonsing_inv d, Matrix.one_mulVec]) ⟨r,hr⟩
  --> u : ℕ → ℝ;  E : ℝ
  --> H : ∀ (y : ℕ → ℝ), 2 * ∑ i ∈ range n, y i * u i - ∑ i ∈ range n, ∑ j ∈ range n, y i * S i j * y j ≤ E
  --> ⊢ ∑ x, (∑ x_1, M⁻¹ x x_1 * u ↑x_1) ^ 2 ≤ E
  let z := M⁻¹.mulVec fun i => u i
  obtain ⟨y, hy⟩ := fext (Matrix.vecMul z M⁻¹)
  --> y : ℕ → ℝ;  hy : Matrix.vecMul z M⁻¹ = fun i => y ↑i
  have a := psd_sub k y; rw [q, ← hy, Matrix.vecMul_vecMul, M.nonsing_inv_mul d, Matrix.vecMul_one] at a
  --> a : ∑ i ∈ range n, ∑ j ∈ range n, y i * S i j * y j ≤ ∑ a, z a ^ 2
  have b : ∑ i ∈ range n, y i*u i = ∑ a, z a^2 := by
    have := Matrix.dotProduct_mulVec z M⁻¹ fun i => u i
    --> this : (z ⬝ᵥ M⁻¹.mulVec fun i => u ↑i) = Matrix.vecMul z M⁻¹ ⬝ᵥ fun i => u ↑i
    rw [hy] at this; simp only [sum_range, sq]; /-> this : (z ⬝ᵥ M⁻¹.mulVec fun i => u ↑i) = (fun i => y ↑i) ⬝ᵥ fun i => u ↑i  ⊢ ∑ i, y ↑i * u ↑i = ∑ x, z x * z x -/ exact this.symm
  show ∑ a, z a^2 ≤ E; linarith [H y]
lemma seg (o c : ℕ → ℕ) (n N : ℕ) (a : o 0 = 0) (b : o n = N) (h : ∀ j < n, o (j+1) = o j+c j) (f : ℕ → ℝ) : ∑ i ∈ range N, f i = ∑ j ∈ range n, ∑ r ∈ range (c j), f (o j+r) := by
  subst b; induction n with
  --> h : ∀ j < 0, o (j + 1) = o j + c j
  --> ⊢ ∑ i ∈ range (o 0), f i = ∑ j ∈ range 0, ∑ r ∈ range (c j), f (o j + r)
  | zero => simp [a]
  --> ih : (∀ j < n, o (j + 1) = o j + c j) → ∑ i ∈ range (o n), f i = ∑ j ∈ range n, ∑ r ∈ range (c j), f (o j + r)
  --> h : ∀ j < n + 1, o (j + 1) = o j + c j
  --> ⊢ ∑ i ∈ range (o (n + 1)), f i = ∑ j ∈ range (n + 1), ∑ r ∈ range (c j), f (o j + r)
  | succ n ih => rw [h n (by omega), sum_range_add, sum_range_succ, ih fun j k => h j (by omega)]
lemma GGe (F : Facts) {k} (hk : k < K) (a b) : GG k a b = ∑ u ∈ range (gn k), gc k u*(T (gi k u) a*T (gj k u) b+sg k*(T (gj k u) a*T (gi k u) b)) := by
  obtain ⟨h1, h2, h3⟩ := F.2.2.2.2.2.2.2.2.2.2.2.2.2.1 k hk
  --> h1 : ro k 0 = 0;  h2 : ro k (nr k) = gn k
  --> h3 : ∀ r < nr k, ro k (r + 1) = ro k r + rn k r ∧ ∀ u < rn k r, gi k (ro k r + u) = rr k r
  have : ∀ a b, ∑ r ∈ range (nr k), Tt a (rr k r)*Gh k b r = ∑ u ∈ range (gn k), gc k u*T (gi k u) a*T (gj k u) b := fun a b => by
    --> ⊢ ∑ r ∈ range (nr k), Tt a (rr k r) * Gh k b r = ∑ u ∈ range (gn k), gc k u * T (gi k u) a * T (gj k u) b
    rw [seg (ro k) (rn k) _ _ h1 h2 fun j h => (h3 j h).1]
    --> ⊢ … = ∑ j ∈ range (nr k), ∑ r ∈ range (rn k j), gc k (ro k j + r) * T (gi k (ro k j + r)) a * T (gj k (ro k j + r)) b
    refine sum_congr rfl fun r hr => ?_; rw [mem_range] at hr
    --> r : ℕ;  hr : r < nr k
    --> ⊢ Tt a (rr k r) * Gh k b r = ∑ r_1 ∈ range (rn k r), gc k (ro k r + r_1) * T (gi k (ro k r + r_1)) a * T (gj k (ro k r + r_1)) b
    rw [Gh, if_pos hr, mul_sum]; /-> ⊢ ∑ i ∈ range (rn k r), Tt a (rr k r) * (gc k (ro k r + i) * T (gj k (ro k r + i)) b) = … -/ exact sum_congr rfl fun u hu => by rw [(h3 r hr).2 u (mem_range.1 hu), Tt]; /-> u : ℕ;  hu : u ∈ range (rn k r)  ⊢ T (rr k r) a * (gc k (ro k r + u) * T (gj k (ro k r + u)) b) = gc k (ro k r + u) * T (rr k r) a * T (gj k (ro k r + u)) b -/ ring
  unfold GG Go; split_ifs <;> try omega
  --> h✝ : b ≤ a
  --> ⊢ ∑ r ∈ range (nr k), Tt a (rr k r) * Gh k b r + sg k * ∑ r ∈ range (nr k), Tt b (rr k r) * Gh k a r = …
  all_goals rw [this, this]; simp only [mul_sum, ← sum_add_distrib]; refine sum_congr rfl fun _ _ => ?_; rcases (F.2.2.2.2.2.2.2.2.2.2.1 k hk).1 with e|e <;> rw [e] <;> ring
def gap (k : ℕ) (f : ℕ → ℕ → ℝ) := ∑ a ∈ range m, ∑ b ∈ range m, GG k a b*f a b
def zz (B : ℕ → ℕ → ℝ) (j : ℕ) (f : ℕ → ℕ → ℝ) := ∑ k ∈ range K, B j k*gap k f
def Wq (B f : ℕ → ℕ → ℝ) := ∑ j ∈ range K, zz B j f^2
def CC {X} [TopologicalSpace X] (f : X → ℝ) := Continuous f ∧ HasCompactSupport f
lemma CC.comp {X Y} [TopologicalSpace X] [TopologicalSpace Y] [T2Space X] {f : Y → ℝ} (h : CC f) {g : X → Y} (r : Y → X) (a : Continuous g) (b : Continuous r) (c : ∀ x, r (g x) = x) : CC fun x => f (g x) :=
  ⟨h.1.comp a, .intro (h.2.image b) fun x n => image_eq_zero_of_notMem_tsupport fun k => n ⟨_, k, c x⟩⟩
lemma CC.hi {X} [TopologicalSpace X] [MeasureSpace X] [OpensMeasurableSpace X] [IsFiniteMeasureOnCompacts (volume : Measure X)] {f g : X → ℝ} (h : CC f) (k : Continuous g) : HI (fun x => g x*f x) (∫ x, g x*f x) :=
  .of ((k.mul h.1).integrable_of_hasCompactSupport h.2.mul_left)
lemma CC.ctr {Y} [TopologicalSpace Y] [T2Space Y] {f : E3×Y → ℝ} (h : CC f) (u : L2) : CC fun y => ∫ x, u x*f (x,y) := by
  constructor
  --> ⊢ Continuous[inst✝¹, _] fun y => ∫ (x : E3), ↑↑u x * f (x, y)
  · rw [← continuousOn_univ]
    --> ⊢ ContinuousOn (fun y => ∫ (x : E3), ↑↑u x * f (x, y)) Set.univ
    exact continuousOn_integral_bilinear_of_locally_integrable_of_compact_support (ContinuousLinearMap.mul ℝ ℝ) (f := fun y x => f (x,y)) (h.2.image continuous_fst) (h.1.comp continuous_swap).continuousOn
      (fun y x _ n => image_eq_zero_of_notMem_tsupport fun k => n ⟨_, k, rfl⟩) (((Lp.memLp u).locallyIntegrable (by simp)).integrableOn_isCompact (h.2.image continuous_fst))
  --> ⊢ HasCompactSupport fun y => ∫ (x : E3), ↑↑u x * f (x, y)
  · refine .intro (h.2.image continuous_snd) fun y n => ?_
    --> y : Y;  n : y ∉ Prod.snd '' tsupport f  ⊢ ∫ (x : E3), ↑↑u x * f (x, y) = 0
    have : ∀ x, f (x,y) = 0 := fun x => image_eq_zero_of_notMem_tsupport fun k => n ⟨_, k, rfl⟩
    simp [this]
lemma CC.l2 {f : E3 → ℝ} (h : CC f) : MemLp f 2 := (Dec.cc h.1 h.2).l2
def Rpr (f : ℕ → L2) := ∀ r < m, ∀ u, ∑ a ∈ range m, T r a*⟪f a, u⟫ = ⟪lf r, u⟫
def Inv1 (B : ℕ → ℕ → ℝ) := ∀ (u : ℕ → ℝ), ∀ r < K, ∑ a ∈ range K, LK r a*∑ i ∈ range K, B a i*u i = u r
def wR (x : E3) := 1/RR ‖x‖
lemma wRC (F : Facts) : Continuous wR := continuous_const.div (by unfold RR; fun_prop) fun x => (RRp F (norm_nonneg _)).ne'
def Two (f : ℕ → L2) (B : ℕ → ℕ → ℝ) := ∀ φ : E3×E3 → ℝ, CC φ → Wq B (fun a b => ∫ y, f b y*∫ x, f a x*φ (x,y)) ≤ ∫ y, ∫ x, wR (x-y)*φ (x,y)*φ (x,y)
lemma twob (F : Facts) (f) (hf : Rpr f) : ∃ B, Inv1 B ∧ Two f B := by
  obtain ⟨B, b1, b2⟩ := dual LK _ F.2.2.2.2.2.2.2.2.2.2.2.1 F.2.2.2.2.2.2.2.2.2.2.2.2.1
  --> B : ℕ → ℕ → ℝ;  b1 : ∀ (u : ℕ → ℝ), ∀ r < K, ∑ a ∈ range K, LK r a * ∑ i ∈ range K, B a i * u i = u r
  --> b2 : ∀ (u : ℕ → ℝ) (E : ℝ), (∀ (y : ℕ → ℝ), 2 * ∑ i ∈ range K, y i * u i - ∑ i ∈ range K, ∑ j ∈ range K, y i * Gr (max i j) (min i j) * y j ≤ E) → ∑ a ∈ range K, (∑ i ∈ range K, B a i * u i) ^ 2 ≤ E
  refine ⟨B, b1, fun φ h => b2 _ _ fun y => ?_⟩
  --> φ : E3 × E3 → ℝ;  h : CC φ;  y : ℕ → ℝ
  --> ⊢ (2 * ∑ i ∈ range K, y i * gap i fun a b => ∫ (y : E3), ↑↑(f b) y * ∫ (x : E3), ↑↑(f a) x * φ (x, y)) - ∑ i ∈ range K, ∑ j ∈ range K, y i * Gr (max i j) (min i j) * y j ≤ ∫ (y : E3) (x : E3), wR (x - y) * φ (x, y) * φ (x, y)
  have R : ∀ r < m, ∀ g, CC g → ∫ x, cp r x*g x = ∑ a ∈ range m, T r a*∫ x, f a x*g x := fun r hr g hg => by
    --> r : ℕ;  hr : r < m;  g : E3 → ℝ;  hg : CC g
    --> ⊢ ∫ (x : E3), cp r x * g x = ∑ a ∈ range m, T r a * ∫ (x : E3), ↑↑(f a) x * g x
    have := hf r hr hg.l2.toLp; rw [lfe F hr] at this
    --> this : ∑ a ∈ range m, T r a * ⟪f a, MemLp.toLp g ⋯⟫ = ⟪Jv (cj (cl r)), MemLp.toLp g ⋯⟫
    rw [← il (cpD r).l2 hg.l2]; refine this.symm.trans ?_; /-> ⊢ ∑ a ∈ range m, T r a * ⟪f a, MemLp.toLp g ⋯⟫ = ∑ a ∈ range m, T r a * ∫ (x : E3), ↑↑(f a) x * g x -/ simp only [il2]
  have A : ∀ i < m, ∀ j < m, HI (fun p : E3×E3 => cp i p.1*cp j p.2*φ p) (∑ a ∈ range m, T i a*∑ b ∈ range m, T j b*∫ y, f b y*∫ x, f a x*φ (x,y)) := fun i hi j hj => by
    --> i : ℕ;  hi : i < m;  j : ℕ;  hj : j < m
    --> ⊢ HI (fun p => cp i p.1 * cp j p.2 * φ p) (∑ a ∈ range m, T i a * ∑ b ∈ range m, T j b * …)
    have I := (h.hi (g := fun p => cp i p.1*cp j p.2) (by fun_prop)).1
    --> I : Integrable (fun x => cp i x.1 * cp j x.2 * φ x) volume
    refine ⟨I, (integral_prod_symm _ I).trans ((HI.sum _ fun a _ => (((h.ctr (f a)).hi (cpC j)).cg (fun _ => rfl) (R j hj _ (h.ctr _)).symm).mul _).cg (fun y => ?_) rfl).2⟩
    --> y : E3
    --> ⊢ ∫ (x : E3), cp i (x, y).1 * cp j (x, y).2 * φ (x, y) = ∑ i_1 ∈ range m, T i i_1 * (cp j y * ∫ (x : E3), ↑↑(f i_1) x * φ (x, y))
    simp only [fun x => mul_comm (cp i x) (cp j y), mul_assoc, integral_const_mul]
    --> ⊢ cp j y * ∫ (a : E3), cp i a * φ (a, y) = …
    rw [R i hi _ (h.comp (g := fun x => (x,y)) Prod.fst (by fun_prop) (by fun_prop) fun _ => rfl), mul_sum]; /-> ⊢ ∑ i_1 ∈ range m, cp j y * (T i i_1 * ∫ (x : E3), ↑↑(f i_1) x * φ (x, y)) = … -/ exact sum_congr rfl fun _ _ => by ring
  have G : ∀ k ∈ range K, HI (fun p => gk k p*φ p) (gap k fun a b => ∫ y, f b y*∫ x, f a x*φ (x,y)) := fun k hk => by
    --> k : ℕ;  hk : k ∈ range K
    --> ⊢ HI (fun p => gk k p * φ p) (gap k fun a b => ∫ (y : E3), ↑↑(f b) y * ∫ (x : E3), ↑↑(f a) x * φ (x, y))
    rw [mem_range] at hk
    --> hk : k < K
    simp only [gap, GGe F hk, gk, sum_mul]; rw [sum_comm_cycle]
    --> ⊢ HI (fun p => ∑ i ∈ range (gn k), gt1 k i p * φ p) (∑ z ∈ range (gn k), ∑ x ∈ range m, ∑ y ∈ range m, gc k z * (T (gi k z) x * T (gj k z) y + sg k * (T (gj k z) x * T (gi k z) y)) * ∫ (y_1 : E3), ↑↑(f y) y_1 * ∫ (x_1 : E3), ↑↑(f x) x_1 * φ (x_1, y_1))
    refine .sum _ fun u hu => ?_
    --> u : ℕ;  hu : u ∈ range (gn k)
    --> ⊢ HI (fun p => gt1 k u p * φ p) (∑ x ∈ range m, ∑ y ∈ range m, gc k u * (T (gi k u) x * T (gj k u) y + sg k * (T (gj k u) x * T (gi k u) y)) * …)
    obtain ⟨a, b⟩ := (F.2.2.2.2.2.2.2.2.2.2.1 k hk).2 u (mem_range.1 hu)
    --> a : gi k u < m;  b : gj k u < m
    refine (((A _ a _ b).add ((A _ b _ a).mul (sg k))).mul (gc k u)).cg (fun p => by unfold gt1; ring) ?_
    --> ⊢ ∑ x ∈ range m, … = gc k u * ((∑ a ∈ range m, T (gi k u) a * ∑ b ∈ range m, T (gj k u) b * ∫ (y : E3), ↑↑(f b) y * ∫ (x : E3), ↑↑(f a) x * φ (x, y)) + sg k * ∑ a ∈ range m, T (gj k u) a * ∑ b ∈ range m, T (gi k u) b * ∫ (y : E3), ↑↑(f b) y * ∫ (x : E3), ↑↑(f a) x * φ (x, y))
    simp only [mul_sum, ← sum_add_distrib]; congr! 2; /-> a✝¹ : x✝¹ ∈ range m;  a✝ : x✝ ∈ range m  ⊢ gc k u * (T (gi k u) x✝¹ * T (gj k u) x✝ + sg k * (T (gj k u) x✝¹ * T (gi k u) x✝)) * ∫ (y : E3), ↑↑(f x✝) y * ∫ (x : E3), ↑↑(f x✝¹) x * φ (x, y) = gc k u * (T (gi k u) x✝¹ * (T (gj k u) x✝ * ∫ (y : E3), ↑↑(f x✝) y * ∫ (x : E3), ↑↑(f x✝¹) x * φ (x, y)) + sg k * (T (gj k u) x✝¹ * (T (gi k u) x✝ * ∫ (y : E3), ↑↑(f x✝) y * ∫ (x : E3), ↑↑(f x✝¹) x * φ (x, y)))) -/ ring
  have I := (h.hi (g := fun p => wR (p.1-p.2)*φ p) (((wRC F).comp (by fun_prop)).mul h.1)).1
  --> I : Integrable (fun x => wR (x.1 - x.2) * φ x * φ x) volume
  refine (((HI.sum _ fun k hk => (G k hk).mul (y k)).mul 2).sub (HI.sum _ fun k hk => HI.sum _ fun l hl => ((GrH F (mem_range.1 hk) (mem_range.1 hl)).mul (y k*y l)).cg
    (g := fun p => (y k*gk k p)*(y l*gk l p)*RR ‖p.1-p.2‖) (fun _ => by ring) (by ring))).le ⟨I, integral_prod_symm _ I⟩ (.of_forall fun p => ?_)
  --> p : E3 × E3
  --> ⊢ 2 * ∑ i ∈ range K, y i * (gk i p * φ p) - ∑ i ∈ range K, ∑ i_1 ∈ range K, y i * gk i p * (y i_1 * gk i_1 p) * RR ‖p.1 - p.2‖ ≤ wR (p.1 - p.2) * φ p * φ p
  simp only [← mul_assoc (y _), ← sum_mul]; rw [← sum_mul_sum]
  --> ⊢ 2 * ((∑ i ∈ range K, y i * gk i p) * φ p) - ((∑ i ∈ range K, y i * gk i p) * ∑ j ∈ range K, y j * gk j p) * RR ‖p.1 - p.2‖ ≤ wR (p.1 - p.2) * φ p * φ p
  generalize ∑ k ∈ range K, y k*gk k p = z
  --> z : ℝ  ⊢ 2 * (z * φ p) - z * z * RR ‖p.1 - p.2‖ ≤ wR (p.1 - p.2) * φ p * φ p
  have := RRp F (norm_nonneg (p.1-p.2)); unfold wR; field_simp; /-> this : 0 < RR ‖p.1 - p.2‖  ⊢ z * RR ‖p.1 - p.2‖ * (2 * φ p - z * RR ‖p.1 - p.2‖) ≤ φ p ^ 2 -/ linarith [sq_nonneg (z*RR ‖p.1-p.2‖-φ p)]
def Pars (f : ℕ → L2) := ∀ u, HasSum (fun n => ⟪f n, u⟫^2) (‖u‖^2)
lemma frame (n : ℕ) (e : ℕ → L2) (h : ∀ u, ∑ a ∈ range n, ⟪e a, u⟫^2 ≤ ‖u‖^2) : ∃ f, Pars f ∧ ∀ a < n, f a = e a := by
  obtain ⟨W, fd, me⟩ : ∃ W : Submodule ℝ L2, FiniteDimensional ℝ W ∧ ∀ a : Fin n, e a ∈ W := ⟨_, FiniteDimensional.span_of_finite ℝ (Set.finite_range fun a : Fin n => e a), fun a => Submodule.subset_span ⟨a, rfl⟩⟩
  let e' : Fin n → W := fun a => ⟨e a, me a⟩
  have P : (1-∑ a, InnerProductSpace.rankOne ℝ (e' a) (e' a)).IsPositive := by
    refine ⟨fun x y => ?_, fun x => ?_⟩
    --> x y : ↥W  ⊢ ⟪↑… x, y⟫ = ⟪x, ↑(1 - ∑ a, ((InnerProductSpace.rankOne ℝ) (e' a)) (e' a)) y⟫
    · simp [inner_sub_left, inner_sub_right, sum_inner, inner_sum, real_inner_smul_left, real_inner_smul_right, real_inner_comm (x : L2), mul_comm]
    --> x : ↥W  ⊢ 0 ≤ (1 - ∑ a, ((InnerProductSpace.rankOne ℝ) (e' a)) (e' a)).reApplyInnerSelf x
    · simpa [ContinuousLinearMap.reApplyInnerSelf, inner_sub_left, sum_inner, real_inner_smul_left, sum_range, sq, e'] using h x
  obtain ⟨k, v, hv⟩ := ContinuousLinearMap.isPositive_iff_eq_sum_rankOne.1 P
  --> k : ℕ;  v : Fin k → ↥W
  --> hv : 1 - ∑ a, ((InnerProductSpace.rankOne ℝ) (e' a)) (e' a) = ∑ i, ((InnerProductSpace.rankOne ℝ) (v i)) (v i)
  obtain ⟨w, b, -⟩ := exists_hilbertBasis ℝ L2
  --> w : Set ↥L2;  b : HilbertBasis ↑w ℝ ↥L2
  have : Fact ((2:ENNReal) ≠ ⊤) := ⟨by simp⟩
  have : Countable w := Pairwise.countable_of_isOpen_disjoint (s := fun i => Metric.ball (b i) (1/2)) (fun i j n => Metric.ball_disjoint_ball (by
    --> h : ∀ (u : ↥L2), ∑ a ∈ range n✝, ⟪e a, u⟫ ^ 2 ≤ ‖u‖ ^ 2;  me : ∀ (a : Fin n✝), e ↑a ∈ W
    --> e' : Fin n✝ → ↥W;  i j : ↑w;  n : i ≠ j  ⊢ 1 / 2 + 1 / 2 ≤ dist (b i) (b j)
    have := norm_sub_sq_real (b i) (b j); rw [b.orthonormal.1, b.orthonormal.1, b.orthonormal.2 n] at this
    --> this : ‖b i - b j‖ ^ 2 = 1 ^ 2 - 2 * 0 + 1 ^ 2
    rw [dist_eq_norm]; nlinarith [norm_nonneg (b i-b j)])) (fun _ => Metric.isOpen_ball) fun _ => by simp
  let g : Fin k ⊕ w → L2 := Sum.elim (fun i => v i) fun i => Wᗮ.starProjection (b i)
  obtain ⟨j, hj⟩ := exists_injective_nat (Fin k ⊕ w)
  --> j : Fin k ⊕ ↑w → ℕ;  hj : Function.Injective j
  refine ⟨fun a => if a < n then e a else Function.extend j g 0 (a-n), fun u => ?_, by simp +contextual⟩
  --> u : ↥L2
  --> ⊢ HasSum (fun n_1 => ⟪(fun a => if a < n then e a else Function.extend j g 0 (a - n)) n_1, u⟫ ^ 2) (‖u‖ ^ 2)
  rw [← hasSum_nat_add_iff' n, sum_range]; simp only [Fin.is_lt, if_true, show ∀ a, ¬ a+n < n by omega, if_false, Nat.add_sub_cancel]
  --> ⊢ HasSum (fun n => ⟪Function.extend j g 0 n, u⟫ ^ 2) (‖u‖ ^ 2 - ∑ x, ⟪e ↑x, u⟫ ^ 2)
  rw [← hj.hasSum_iff fun a ha => by simp [Function.extend_apply' _ _ _ ha]]
  --> ⊢ HasSum ((fun n => ⟪Function.extend j g 0 n, u⟫ ^ 2) ∘ j) (‖u‖ ^ 2 - ∑ x, ⟪e ↑x, u⟫ ^ 2)
  simp only [Function.comp_def, hj.extend_apply]
  --> ⊢ HasSum (fun x => ⟪g x, u⟫ ^ 2) (‖u‖ ^ 2 - ∑ x, ⟪e ↑x, u⟫ ^ 2)
  have A := b.hasSum_inner_mul_inner (Wᗮ.starProjection u) (Wᗮ.starProjection u)
  --> A : HasSum (fun i => ⟪Wᗮ.starProjection u, b i⟫ * ⟪b i, Wᗮ.starProjection u⟫) ⟪Wᗮ.starProjection u, Wᗮ.starProjection u⟫
  have B := congrArg (fun T : W →L[ℝ] W => ⟪T (W.orthogonalProjectionOnto u), W.orthogonalProjectionOnto u⟫) hv
  --> B : ⟪(1 - ∑ a, ((InnerProductSpace.rankOne ℝ) (e' a)) (e' a)) (W.orthogonalProjectionOnto u), W.orthogonalProjectionOnto u⟫ = ⟪(∑ i, ((InnerProductSpace.rankOne ℝ) (v i)) (v i)) (W.orthogonalProjectionOnto u), W.orthogonalProjectionOnto u⟫
  simp only [ContinuousLinearMap.sub_apply, ContinuousLinearMap.one_apply, ContinuousLinearMap.sum_apply, InnerProductSpace.rankOne_apply, inner_sub_left, sum_inner, real_inner_smul_left, real_inner_self_eq_norm_sq] at B
  --> B : ‖W.orthogonalProjectionOnto u‖ ^ 2 - ∑ x, ⟪e' x, W.orthogonalProjectionOnto u⟫ * ⟪e' x, W.orthogonalProjectionOnto u⟫ = ∑ x, ⟪v x, W.orthogonalProjectionOnto u⟫ * ⟪v x, W.orthogonalProjectionOnto u⟫
  simp only [Submodule.inner_orthogonalProjectionOnto_eq_of_mem_left, ← sq, e'] at B
  --> B : ‖W.orthogonalProjectionOnto u‖ ^ 2 - ∑ x, ⟪e ↑x, u⟫ ^ 2 = ∑ x, ⟪↑(v x), u⟫ ^ 2
  have C : ‖u‖^2-∑ a : Fin n, ⟪e a, u⟫^2 = ∑ i, ⟪(v i : L2), u⟫^2+⟪Wᗮ.starProjection u, Wᗮ.starProjection u⟫ := by
    rw [← B, real_inner_self_eq_norm_sq, Submodule.norm_sq_eq_add_norm_sq_projection u W, sub_add_eq_add_sub]; /-> ⊢ ‖W.orthogonalProjectionOnto u‖ ^ 2 + ‖Wᗮ.orthogonalProjectionOnto u‖ ^ 2 - ∑ a, ⟪e ↑a, u⟫ ^ 2 = ‖W.orthogonalProjectionOnto u‖ ^ 2 + ‖Wᗮ.starProjection u‖ ^ 2 - ∑ x, ⟪e ↑x, u⟫ ^ 2 -/ rfl
  rw [C]; refine HasSum.sum (hasSum_fintype _) (A.congr_fun fun i => ?_)
  --> i : ↑w
  --> ⊢ ((fun x => ⟪g x, u⟫ ^ 2) ∘ Sum.inr) i = ⟪Wᗮ.starProjection u, b i⟫ * ⟪b i, Wᗮ.starProjection u⟫
  simp only [Function.comp, g, Sum.elim_inr]; /-> ⊢ ⟪Wᗮ.starProjection (b i), u⟫ ^ 2 = ⟪Wᗮ.starProjection u, b i⟫ * ⟪b i, Wᗮ.starProjection u⟫ -/ rw [Submodule.inner_starProjection_left_eq_right, sq, real_inner_comm (b i)]
lemma exframe (F : Facts) : ∃ f, Pars f ∧ Rpr f := by
  obtain ⟨B, b1, b2⟩ := dual T _ F.2.2.2.2.2.2.2.1 F.2.2.2.2.2.2.2.2.1
  --> B : ℕ → ℕ → ℝ;  b1 : ∀ (u : ℕ → ℝ), ∀ r < m, ∑ a ∈ range m, T r a * ∑ i ∈ range m, B a i * u i = u r
  --> b2 : ∀ (u : ℕ → ℝ) (E : ℝ), (∀ (y : ℕ → ℝ), 2 * ∑ i ∈ range m, y i * u i - ∑ i ∈ range m, ∑ j ∈ range m, y i * LL i j * y j ≤ E) → ∑ a ∈ range m, (∑ i ∈ range m, B a i * u i) ^ 2 ≤ E
  obtain ⟨f, p, q⟩ := frame m (fun a => ∑ i ∈ range m, B a i • lf i) fun u => by
    --> u : ↥L2  ⊢ ∑ a ∈ range m, ⟪∑ i ∈ range m, B a i • lf i, u⟫ ^ 2 ≤ ‖u‖ ^ 2
    simp only [sum_inner, real_inner_smul_left]
    --> ⊢ ∑ x ∈ range m, (∑ x_1 ∈ range m, B x x_1 * ⟪lf x_1, u⟫) ^ 2 ≤ ‖u‖ ^ 2
    refine b2 _ _ fun y => ?_
    --> y : ℕ → ℝ
    --> ⊢ 2 * ∑ i ∈ range m, y i * ⟪lf i, u⟫ - ∑ i ∈ range m, ∑ j ∈ range m, y i * LL i j * y j ≤ ‖u‖ ^ 2
    have S := real_inner_self_nonneg (x := ∑ i ∈ range m, y i • lf i-u)
    --> S : 0 ≤ ⟪∑ i ∈ range m, y i • lf i - u, ∑ i ∈ range m, y i • lf i - u⟫
    rw [real_inner_sub_sub_self, real_inner_self_eq_norm_sq u, sum_inner, sum_inner] at S
    --> S : 0 ≤ ∑ i ∈ range m, ⟪y i • lf i, ∑ i ∈ range m, y i • lf i⟫ - 2 * ∑ i ∈ range m, ⟪y i • lf i, u⟫ + ‖u‖ ^ 2
    have : ∀ i ∈ range m, ∑ j ∈ range m, y i*LL i j*y j = y i*⟪lf i, ∑ j ∈ range m, y j • lf j⟫ := fun i hi => by
      --> i : ℕ;  hi : i ∈ range m
      --> ⊢ ∑ j ∈ range m, y i * LL i j * y j = y i * ⟪lf i, ∑ j ∈ range m, y j • lf j⟫
      rw [inner_sum, mul_sum]; refine sum_congr rfl fun j hj => ?_
      --> j : ℕ;  hj : j ∈ range m  ⊢ y i * LL i j * y j = y i * ⟪lf i, y j • lf j⟫
      rw [LLe F _ _ (Nat.lt_add_right _ (mem_range.1 hi)) (Nat.lt_add_right _ (mem_range.1 hj)), real_inner_smul_right]; /-> ⊢ y i * ⟪lf i, lf j⟫ * y j = y i * (y j * ⟪lf i, lf j⟫) -/ ring
    simp only [real_inner_smul_left] at S
    --> S : 0 ≤ ∑ x ∈ range m, y x * ⟪lf x, ∑ i ∈ range m, y i • lf i⟫ - 2 * ∑ x ∈ range m, y x * ⟪lf x, u⟫ + ‖u‖ ^ 2
    rw [sum_congr rfl this]; /-> ⊢ 2 * ∑ i ∈ range m, y i * ⟪lf i, u⟫ - ∑ x ∈ range m, y x * ⟪lf x, ∑ j ∈ range m, y j • lf j⟫ ≤ ‖u‖ ^ 2 -/ linarith
  --> f : ℕ → ↥L2;  p : Pars f;  q : ∀ a < m, f a = ∑ i ∈ range m, B a i • lf i
  refine ⟨f, p, fun r hr u => Eq.trans (sum_congr rfl fun a ha => ?_) (b1 (fun i => ⟪lf i, u⟫) r hr)⟩
  --> r : ℕ;  hr : r < m;  u : ↥L2;  a : ℕ;  ha : a ∈ range m
  --> ⊢ T r a * ⟪f a, u⟫ = T r a * ∑ i ∈ range m, B a i * ⟪lf i, u⟫
  simp only [q a (mem_range.1 ha), sum_inner, real_inner_smul_left]
abbrev T4 := ℕ → ℕ → ℕ → ℕ → ℝ
def S4 (n : ℕ) (f : T4) := ∑ a ∈ range n, ∑ b ∈ range n, ∑ c ∈ range n, ∑ d ∈ range n, f a b c d
def Anti (C : T4) := (∀ a b c d, C b a c d = -C a b c d) ∧ ∀ a b c d, C a b d c = -C a b c d
def e4 (a b c d : ℕ) := en a+en b+en c+en d
def W3 (B : ℕ → ℕ → ℝ) (C : T4) (s t : ℕ) := 4*Wq B (fun a b => C a s b t)+Wq B (fun a b => C a b s t)+Wq B (fun a b => C s t a b)
def Phi (B : ℕ → ℕ → ℝ) (n : ℕ) (C : T4) := S4 n (fun a b c d => e4 (min a m) (min b m) (min c m) (min d m)*C a b c d^2)+∑ s ∈ range n, ∑ t ∈ range n, W3 B C s t
def sl (i : ℕ) (C : T4) (s t a b : ℕ) := if i = 0 then C a s b t else if i = 1 then C a b s t else C s t a b
lemma S4le {n} {f g : T4} (h : ∀ a < n, ∀ b < n, ∀ c < n, ∀ d < n, f a b c d ≤ g a b c d) : S4 n f ≤ S4 n g :=
  sum_le_sum fun a ha => sum_le_sum fun b hb => sum_le_sum fun c hc => sum_le_sum fun d hd => h a (mem_range.1 ha) b (mem_range.1 hb) c (mem_range.1 hc) d (mem_range.1 hd)
lemma S4a (n) (f : T4) : S4 n (fun a b c d => f b a c d) = S4 n f := sum_comm
lemma S4b (n) (f : T4) : S4 n (fun a b c d => f a b d c) = S4 n f := sum_congr rfl fun _ _ => sum_congr rfl fun _ _ => sum_comm
lemma GGs (F : Facts) {k} (hk : k < K) (a b) : GG k a b = sg k*GG k b a := by
  rw [GGe F hk, GGe F hk, mul_sum]; refine sum_congr rfl fun _ _ => ?_; /-> x✝ : x✝¹ ∈ range (gn k)  ⊢ gc k x✝¹ * (T (gi k x✝¹) a * T (gj k x✝¹) b + sg k * (T (gj k x✝¹) a * T (gi k x✝¹) b)) = sg k * (gc k x✝¹ * (T (gi k x✝¹) b * T (gj k x✝¹) a + sg k * (T (gj k x✝¹) b * T (gi k x✝¹) a))) -/ rcases (F.2.2.2.2.2.2.2.2.2.2.1 k hk).1 with e|e <;> rw [e] <;> ring
lemma gape (F : Facts) {k} (hk : k < K) (f) : gap k f = ∑ a ∈ range (m+1), ∑ b ∈ range (m+1), GG k a b*f a b := by
  have z : ∀ b, GG k m b = 0 := fun b => by
    --> b : ℕ  ⊢ GG k m b = 0
    rw [GGe F hk]; refine sum_eq_zero fun u hu => ?_
    --> u : ℕ;  hu : u ∈ range (gn k)
    --> ⊢ gc k u * (T (gi k u) m * T (gj k u) b + sg k * (T (gj k u) m * T (gi k u) b)) = 0
    obtain ⟨a, b⟩ := (F.2.2.2.2.2.2.2.2.2.2.1 k hk).2 u (mem_range.1 hu); /-> a : gi k u < m;  b : gj k u < m  ⊢ gc k u * (T (gi k u) m * T (gj k u) b✝ + sg k * (T (gj k u) m * T (gi k u) b✝)) = 0 -/ simp [F.2.2.2.2.2.2.2.2.2.2.2.2.2.2.1.1 _ a, F.2.2.2.2.2.2.2.2.2.2.2.2.2.2.1.1 _ b]
  have y : ∀ b, GG k b m = 0 := fun b => by rw [GGs F hk, z, mul_zero]
  simp [sum_range_succ, z, y, gap]
lemma AUa (i) : Anti (AU i) := by constructor <;> intros <;> unfold AU <;> ring
lemma AUe (F : Facts) {i} (hi : i < nM) {C} (h : Anti C) : S4 (m+1) (fun a b c d => AU i a b c d*C a b c d) = 4*gap (mk i) (sl (ty i) C (ms i) (mt i)) := by
  obtain ⟨-, k, s, t, -⟩ := F.2.2.2.2.2.2.2.2.2.2.2.2.2.2.2.2.1 i hi
  --> k : Numerics.mk i < K;  s : ms i < m + 1;  t : Numerics.mt i < m + 1
  let f : T4 := fun a b c d => UU i a b c d*C a b c d
  have : S4 (m+1) (fun a b c d => AU i a b c d*C a b c d) = S4 (m+1) f+S4 (m+1) (fun a b c d => f b a c d)+S4 (m+1) (fun a b c d => f a b d c)+S4 (m+1) (fun a b c d => f b a d c) := by
    simp only [S4, ← sum_add_distrib]; congr! 4 with a _ b _ c _ d _
    --> a : ℕ;  a✝³ : a ∈ range (m + 1);  b : ℕ;  a✝² : b ∈ range (m + 1);  c : ℕ;  a✝¹ : c ∈ range (m + 1)
    --> d : ℕ;  a✝ : d ∈ range (m + 1)
    --> ⊢ AU i a b c d * C a b c d = f a b c d + f b a c d + f a b d c + f b a d c
    simp only [f, AU]; rw [h.1 a b, h.1 a b, h.2 a b c d]; /-> ⊢ (UU i a b c d - UU i b a c d - UU i a b d c + UU i b a d c) * C a b c d = UU i a b c d * C a b c d + UU i b a c d * -C a b c d + UU i a b d c * -C a b c d + UU i b a d c * - -C a b c d -/ ring
  rw [this, S4a _ fun a b c d => f a b d c, S4a _ f, S4b _ f]
  --> ⊢ S4 (m + 1) f + S4 (m + 1) f + S4 (m + 1) f + S4 (m + 1) f = …
  suffices S4 (m+1) f = gap (mk i) (sl (ty i) C (ms i) (mt i)) by linarith
  rw [gape F k]; simp only [S4, f, UU, sl]
  generalize m+1 = n at *
  --> n : ℕ;  s : ms i < n;  t : Numerics.mt i < n
  --> this : (S4 n …) = ((S4 n f + S4 n fun a b c d => f b a c d) + S4 n fun a b c d => f a b d c) + S4 n fun a b c d => f b a d c
  --> ⊢ (long)
  split_ifs <;> simp [ite_and, s, t]
lemma lsum (F : Facts) (f : ℕ → ℝ → ℝ) : ∑ a ∈ range (m+1), f a (en a) = ∑ i ∈ range nLv, ∑ r ∈ range (lc i), f (lo i+r) (ev i) := by
  obtain ⟨a, b, c⟩ := F.2.2.2.2.2.2.2.2.2.2.2.2.2.2.2.1
  --> a : lo 0 = 0;  b : lo nLv = m + 1
  --> c : ∀ j < nLv, lo (j + 1) = lo j + lc j ∧ ∀ r < lc j, lev (lo j + r) = j
  rw [seg lo lc _ _ a b fun j h => (c j h).1]
  --> ⊢ ∑ j ∈ range nLv, ∑ r ∈ range (lc j), f (lo j + r) (en (lo j + r)) = …
  exact sum_congr rfl fun i hi => sum_congr rfl fun r hr => by rw [en, (c i (mem_range.1 hi)).2 r (mem_range.1 hr)]
lemma S1e (F : Facts) (k l p q c) : S1 k l p q c = ∑ a ∈ range (m+1), GG k p a*GG l q a*RI (en a+c) := by
  rw [lsum F fun a e => GG k p a*GG l q a*RI (e+c)]; /-> ⊢ S1 k l p q c = ∑ i ∈ range nLv, ∑ r ∈ range (lc i), GG k p (lo i + r) * GG l q (lo i + r) * RI (ev i + c) -/ simp only [S1, sum_mul]
lemma S2e (F : Facts) (k l c) : S2 k l c = ∑ a ∈ range (m+1), ∑ b ∈ range (m+1), GG k a b*GG l a b*RI (en a+en b+c) := by
  trans ∑ i ∈ range nLv, ∑ j ∈ range nLv, HH k l i j*RI (ev i+ev j+c)
  --> ⊢ S2 k l c = ∑ i ∈ range nLv, ∑ j ∈ range nLv, HH k l i j * RI (ev i + ev j + c)
  · unfold S2; split_ifs with h; simp only [Ht, h.1, h.2]; /-> h : ¬(ha (hi k l) = k ∧ hb (hi k l) = l)  ⊢ … = ∑ i ∈ range nLv, ∑ j ∈ range nLv, HH k l i j * RI (ev i + ev j + c) -/ rfl
  --> ⊢ ∑ i ∈ range nLv, ∑ j ∈ range nLv, HH k l i j * RI (ev i + ev j + c) = …
  rw [lsum F fun a e => ∑ b ∈ range (m+1), GG k a b*GG l a b*RI (e+en b+c)]
  --> ⊢ … = ∑ i ∈ range nLv, ∑ r ∈ range (lc i), ∑ b ∈ range (m + 1), GG k (lo i + r) b * GG l (lo i + r) b * RI (ev i + en b + c)
  refine sum_congr rfl fun i _ => ?_
  --> i : ℕ;  x✝ : i ∈ range nLv
  --> ⊢ ∑ j ∈ range nLv, HH k l i j * RI (ev i + ev j + c) = ∑ r ∈ range (lc i), ∑ b ∈ range (m + 1), GG k (lo i + r) b * GG l (lo i + r) b * RI (ev i + en b + c)
  simp only [HH, sum_mul]; rw [sum_comm]
  --> ⊢ ∑ y ∈ range (lc i), ∑ x ∈ range nLv, ∑ i_1 ∈ range (lc x), GG k (lo i + y) (lo x + i_1) * GG l (lo i + y) (lo x + i_1) * RI (ev i + ev x + c) = …
  exact sum_congr rfl fun a _ => (lsum F fun b e => GG k (lo i+a) b*GG l (lo i+a) b*RI (ev i+e+c)).symm
def MR (i j : ℕ) := S4 (m+1) fun a b c d => AU i a b c d*(RI (e4 a b c d)*AU j a b c d)
def MN (i j : ℕ) := if ty i = ty j then if ms i = ms j ∧ mt i = mt j then (if ty i = 0 then 1/4 else 1/2)*NN (mk i) (mk j) else 0 else 0
lemma Mte (F : Facts) {i j} (hi : i < nM) (hj : j < nM) : Mt (min i j) (max i j) = MR i j/16+MN i j := by
  wlog o : i ≤ j
  --> this : Facts → ∀ {i j : ℕ}, i < nM → j < nM → i ≤ j → Mt (min i j) (max i j) = MR i j / 16 + MN i j
  --> o : ¬i ≤ j
  · rw [min_comm, max_comm, this F hj hi (by omega)]; congr 1
    --> ⊢ MR j i / 16 = MR i j / 16
    · unfold MR; congr 2; ext a b c d; /-> a b c d : ℕ  ⊢ AU j a b c d * (RI (e4 a b c d) * AU i a b c d) = AU i a b c d * (RI (e4 a b c d) * AU j a b c d) -/ ring
    --> ⊢ MN j i = MN i j
    · have : NN (mk i) (mk j) = NN (mk j) (mk i) := by simp only [NN, mul_comm]
      unfold MN; /-> ⊢ (if ty j = ty i then if ms j = ms i ∧ Numerics.mt j = Numerics.mt i then (if ty j = 0 then 1 / 4 else 1 / 2) * NN (Numerics.mk j) (Numerics.mk i) else 0 else 0) = if ty i = ty j then if ms i = ms j ∧ Numerics.mt i = Numerics.mt j then (if ty i = 0 then 1 / 4 else 1 / 2) * NN (Numerics.mk i) (Numerics.mk j) else 0 else 0 -/ grind
  --> o : i ≤ j
  rw [min_eq_left o, max_eq_right o, Mt, if_pos o, MR, AUe F hi ⟨fun a b c d => by unfold AU e4; ring_nf, fun a b c d => by unfold AU e4; /-> a b c d : ℕ  ⊢ RI (en a + en b + en d + en c) * (UU j a b d c - UU j b a d c - UU j a b c d + UU j b a c d) = -(RI (en a + en b + en c + en d) * (UU j a b c d - UU j b a c d - UU j a b d c + UU j b a d c)) -/ ring_nf⟩]
  --> ⊢ M0 (ty i) (Numerics.mk i) (ms i) (Numerics.mt i) (ty j) (Numerics.mk j) (ms j) (Numerics.mt j) / 4 = 4 * gap (Numerics.mk i) (sl (ty i) (fun a b c d => RI (e4 a b c d) * AU j a b c d) (ms i) (Numerics.mt i)) / 16 + MN i j
  obtain ⟨a3, hk, hs, ht, ha, -⟩ := F.2.2.2.2.2.2.2.2.2.2.2.2.2.2.2.2.1 i hi
  --> a3 : ty i < 3;  hk : Numerics.mk i < K;  hs : ms i < m + 1;  ht : Numerics.mt i < m + 1
  --> ha : ty i = 0 ∨ sg (Numerics.mk i) = -1 ∧ ms i < Numerics.mt i
  obtain ⟨b3, hl, hu, hv, hb, so⟩ := F.2.2.2.2.2.2.2.2.2.2.2.2.2.2.2.2.1 j hj
  --> b3 : ty j < 3;  hl : Numerics.mk j < K;  hu : ms j < m + 1;  hv : Numerics.mt j < m + 1
  --> hb : ty j = 0 ∨ sg (Numerics.mk j) = -1 ∧ ms j < Numerics.mt j;  so : ∀ j_1 < j, ty j_1 ≤ ty j
  have ab : ty i ≤ ty j := o.eq_or_lt.elim (fun h => by rw [h]) (so i)
  rw [gape F hk]; simp only [sl, AU, UU, MN, M0, S1e F, S2e F]
  have gk := GGs F hk; have gl := GGs F hl
  --> gk : ∀ (a b : ℕ), GG (Numerics.mk i) a b = sg (Numerics.mk i) * GG (Numerics.mk i) b a
  --> gl : ∀ (a b : ℕ), GG (Numerics.mk j) a b = sg (Numerics.mk j) * GG (Numerics.mk j) b a  ⊢ (long)
  clear so o hi hj
  generalize ty i = a, ty j = b, Numerics.mk i = k, Numerics.mk j = l, ms i = s, mt i = t, ms j = u, mt j = v, m+1 = n at *
  --> a b k l s t u v n : ℕ;  a3 : a < 3;  hk : k < K;  hs : s < n;  ht : t < n
  --> ha : a = 0 ∨ sg k = -1 ∧ s < t;  b3 : b < 3;  hl : l < K;  hu : u < n;  hv : v < n
  --> hb : b = 0 ∨ sg l = -1 ∧ u < v;  ab : a ≤ b;  gk : ∀ (a b : ℕ), GG k a b = sg k * GG k b a
  --> gl : ∀ (a b : ℕ), GG l a b = sg l * GG l b a  ⊢ (long)
  have c1 : ∀ (f g : ℕ → ℝ), (∀ a, f a = g a) → ∑ a ∈ range n, f a = ∑ a ∈ range n, g a := fun f g h => by simp only [h]
  let Q := fun p q x => ∑ a ∈ range n, GG k p a*GG l q a*RI (en a+(en p+en q+en x))
  let P := ∑ a ∈ range n, ∑ b ∈ range n, GG k a b*GG l a b*RI (en a+en b+(en s+en t))
  have hQ : ∀ p q x, ∑ a ∈ range n, GG k p a*GG l q a*RI (en a+(en p+en q+en x)) = Q p q x := fun _ _ _ => rfl
  have hP : ∑ a ∈ range n, ∑ b ∈ range n, GG k a b*GG l a b*RI (en a+en b+(en s+en t)) = P := rfl
  simp only [hQ, hP]
  have q : ∀ (c : ℝ) p q x (f : ℕ → ℝ), (∀ a, f a = c*(GG k p a*GG l q a*RI (en a+(en p+en q+en x)))) → ∑ a ∈ range n, f a = c*Q p q x := fun c p q x f h => by simp only [h, Q, mul_sum]
  clear_value Q P
  have p : ∀ (c : ℝ) (f : ℕ → ℕ → ℝ), (∀ a b, f a b = c*(GG k a b*GG l a b*RI (en a+en b+(en s+en t)))) → ∑ a ∈ range n, ∑ b ∈ range n, f a b = c*P := fun c f h => by simp only [h, ← hP, mul_sum]
  interval_cases b <;> interval_cases a <;> norm_num at ha hb <;>
    simp only [Nat.reduceEqDiff, OfNat.ofNat_ne_zero, one_ne_zero, zero_ne_one, if_true, if_false, ite_and, mul_add, mul_sub, mul_ite, mul_zero, sum_add_distrib, sum_sub_distrib, sum_ite_irrel, sum_const_zero, sum_ite_eq', mem_range, hu, hv]
  --> b3 a3 : 0 < 3;  ab : 0 ≤ 0;  ha hb : True  ⊢ (long)
  · rw [p 1, q 1 u s t, q (sg k*sg l) v t s]
    · unfold e4; split_ifs <;> ring_nf
    --> ⊢ ∀ (a : ℕ), GG k a v * (RI (e4 a s v t) * GG l a t) = sg k * sg l * (GG k v a * GG l t a * RI (en a + (en v + en t + en s)))
    · intro a; rw [gk a, gl a, e4]; /-> ⊢ sg k * GG k v a * (RI (en a + en s + en v + en t) * (sg l * GG l t a)) = … -/ ring_nf
    --> ⊢ ∀ (a : ℕ), GG k u a * (RI (e4 u s a t) * GG l s a) = 1 * (GG k u a * GG l s a * RI (en a + (en u + en s + en t)))
    all_goals intros; unfold e4; ring_nf
  --> b3 : 1 < 3;  a3 : 0 < 3;  ab : 0 ≤ 1;  ha : True;  hb : sg l = -1 ∧ u < v  ⊢ (long)
  · rw [q (-sg k) u s t, q (sg k) u s t, q (-sg k) v s t, q (sg k) v s t]
    --> ⊢ ((if t = v then -2 * sg k * Q u s t else 0) - if t = u then -2 * sg k * Q v s t else 0) / 4 = ((((if t = v then 4 * (-sg k * Q u s t) else 0) - if t = v then 4 * (sg k * Q u s t) else 0) - if t = u then 4 * (-sg k * Q v s t) else 0) + if t = u then 4 * (sg k * Q v s t) else 0) / 16 + 0
    · split_ifs <;> ring
    --> ⊢ ∀ (a : ℕ), GG k a v * (RI (e4 a s v t) * GG l s a) = sg k * (GG k v a * GG l s a * RI (en a + (en v + en s + en t)))
    all_goals intro a; simp only [gk a u, gk a v, gl a s, hb.1, e4]; ring_nf
  --> b3 a3 : 1 < 3;  ab : 1 ≤ 1;  ha : sg k = -1 ∧ s < t;  hb : sg l = -1 ∧ u < v  ⊢ (long)
  · rw [p 1, p (-1)]
    --> ⊢ (if s = u then if t = v then 2 * P + 2 * NN k l else 0 else 0) / 4 = ((((if s = u then if t = v then 4 * (1 * P) else 0 else 0) - if s = u then if t = v then 4 * (-1 * P) else 0 else 0) - if t = u then if s = v then 4 * (1 * P) else 0 else 0) + if t = u then if s = v then 4 * (-1 * P) else 0 else 0) / 16 + if s = u then if t = v then 1 / 2 * NN k l else 0 else 0
    · split_ifs <;> first | omega | ring
    --> ⊢ ∀ (a b : ℕ), GG k a b * (RI (e4 a b s t) * GG l b a) = -1 * (GG k a b * GG l a b * RI (en a + en b + (en s + en t)))
    all_goals intro a b; simp only [gl b a, hb.1, e4]; ring_nf
  --> b3 : 2 < 3;  a3 : 0 < 3;  ab : 0 ≤ 2;  ha : True;  hb : sg l = -1 ∧ u < v  ⊢ (long)
  · rw [q (-1) u t s, q (-1) v t s, q 1 u t s, q 1 v t s]
    --> ⊢ ((if s = v then -2 * Q u t s else 0) - if s = u then -2 * Q v t s else 0) / 4 = ((((if s = v then 4 * (-1 * Q u t s) else 0) - if s = u then 4 * (-1 * Q v t s) else 0) - if s = v then 4 * (1 * Q u t s) else 0) + if s = u then 4 * (1 * Q v t s) else 0) / 16 + 0
    · split_ifs <;> ring
    --> ⊢ ∀ (a : ℕ), GG k v a * (RI (e4 v s a t) * GG l t a) = 1 * (GG k v a * GG l t a * RI (en a + (en v + en t + en s)))
    all_goals intro a; simp only [gl a t, hb.1, e4]; ring_nf
  --> b3 : 2 < 3;  a3 : 1 < 3;  ab : 1 ≤ 2;  ha : sg k = -1 ∧ s < t;  hb : sg l = -1 ∧ u < v
  --> ⊢ 4 * (GG k u v * GG l s t * RI (en s + en t + en u + en v)) / 4 = (4 * (GG k u v * (RI (e4 u v s t) * GG l s t)) - 4 * (GG k v u * (RI (e4 v u s t) * GG l s t)) - 4 * (GG k u v * (RI (e4 u v s t) * GG l t s)) + 4 * (GG k v u * (RI (e4 v u s t) * GG l t s))) / 16 + 0
  · simp only [gk v u, gl t s, ha.1, hb.1, e4]; /-> ⊢ … = (4 * (GG k u v * (RI (en u + en v + en s + en t) * GG l s t)) - 4 * (-1 * GG k u v * (RI (en v + en u + en s + en t) * GG l s t)) - 4 * (GG k u v * (RI (en u + en v + en s + en t) * (-1 * GG l s t))) + 4 * (-1 * GG k u v * (RI (en v + en u + en s + en t) * (-1 * GG l s t)))) / 16 + 0 -/ ring_nf
  --> b3 a3 : 2 < 3;  ab : 2 ≤ 2;  ha : sg k = -1 ∧ s < t;  hb : sg l = -1 ∧ u < v  ⊢ (long)
  · rw [p 1, p (-1)]
    --> ⊢ (if s = u then if t = v then 2 * P + 2 * NN k l else 0 else 0) / 4 = ((((if s = u then if t = v then 4 * (1 * P) else 0 else 0) - if t = u then if s = v then 4 * (1 * P) else 0 else 0) - if s = u then if t = v then 4 * (-1 * P) else 0 else 0) + if t = u then if s = v then 4 * (-1 * P) else 0 else 0) / 16 + if s = u then if t = v then 1 / 2 * NN k l else 0 else 0
    · split_ifs <;> first | omega | ring
    --> ⊢ ∀ (a b : ℕ), GG k a b * (RI (e4 s t a b) * GG l b a) = -1 * (GG k a b * GG l a b * RI (en a + en b + (en s + en t)))
    all_goals intro a b; simp only [gl b a, hb.1, e4]; ring_nf
lemma gdual {ι κ} (I : Finset ι) (S : Finset κ) (y : ι → ℝ) (u : ι → κ → ℝ) (z r : κ → ℝ) (w : κ → ℝ) (h : ∀ x ∈ S, ∀ t, t*z x-r x*t^2 ≤ w x) :
    ∑ i ∈ I, y i*∑ x ∈ S, u i x*z x-∑ i ∈ I, ∑ j ∈ I, y i*y j*∑ x ∈ S, u i x*(r x*u j x) ≤ ∑ x ∈ S, w x := by
  refine le_trans (le_of_eq ?_) (sum_le_sum fun x hx => h x hx (∑ i ∈ I, y i*u i x))
  --> ⊢ … = ∑ i ∈ S, ((∑ i_1 ∈ I, y i_1 * u i_1 i) * z i - r i * (∑ i_1 ∈ I, y i_1 * u i_1 i) ^ 2)
  simp only [sum_sub_distrib, sq, mul_sum, sum_mul]; congr 1
  --> ⊢ ∑ x ∈ I, ∑ i ∈ S, y x * (u x i * z i) = ∑ x ∈ S, ∑ i ∈ I, y i * u i x * z x
  · rw [sum_comm]; congr! 2; /-> x✝¹ : κ;  a✝¹ : x✝¹ ∈ S;  x✝ : ι;  a✝ : x✝ ∈ I  ⊢ y x✝ * (u x✝ x✝¹ * z x✝¹) = y x✝ * u x✝ x✝¹ * z x✝¹ -/ ring
  --> ⊢ ∑ x ∈ I, ∑ x_1 ∈ I, ∑ i ∈ S, y x * y x_1 * (u x i * (r i * u x_1 i)) = ∑ x ∈ S, ∑ x_1 ∈ I, ∑ i ∈ I, r x * (y i * u i x * (y x_1 * u x_1 x))
  · rw [sum_comm_cycle]; congr! 3; /-> x✝² : κ;  a✝² : x✝² ∈ S;  x✝¹ : ι;  a✝¹ : x✝¹ ∈ I;  x✝ : ι;  a✝ : x✝ ∈ I  ⊢ y x✝¹ * y x✝ * (u x✝¹ x✝² * (r x✝² * u x✝ x✝²)) = r x✝² * (y x✝ * u x✝ x✝² * (y x✝¹ * u x✝¹ x✝²)) -/ ring
lemma Wq0 (B f) : 0 ≤ Wq B f := by unfold Wq; /-> ⊢ 0 ≤ ∑ j ∈ range K, zz B j f ^ 2 -/ positivity
lemma Wqn (B) {f g : ℕ → ℕ → ℝ} (h : ∀ a b, f a b = -g a b) : Wq B f = Wq B g := by simp [Wq, zz, gap, h]
lemma Wqz (B) : Wq B (fun _ _ => 0) = 0 := by simp [Wq, zz, gap]
lemma Wdual (F : Facts) {B} (hB : Inv1 B) {C} (hC : Anti C) {ι} (I : Finset ι) (y : ι → ℝ) (p : ι → ℕ) (hp : ∀ i ∈ I, p i < nM) :
    2*∑ i ∈ I, y i*gap (mk (p i)) (sl (ty (p i)) C (ms (p i)) (mt (p i)))-∑ i ∈ I, ∑ j ∈ I, y i*y j*MN (p i) (p j) ≤ ∑ s ∈ range (m+1), ∑ t ∈ range (m+1), W3 B C s t := by
  let S := (range 3 ×ˢ range (m+1) ×ˢ range (m+1)).filter fun x => x.1 = 0 ∨ x.2.1 < x.2.2
  have me : ∀ i ∈ I, (ty (p i), ms (p i), mt (p i)) ∈ S := fun i hi => by
    --> i : ι;  hi : i ∈ I  ⊢ (ty (p i), ms (p i), Numerics.mt (p i)) ∈ S
    obtain ⟨a, -, b, c, d, -⟩ := F.2.2.2.2.2.2.2.2.2.2.2.2.2.2.2.2.1 _ (hp i hi); simp only [S, mem_filter, mem_product, mem_range]; /-> a : ty (p i) < 3;  b : ms (p i) < m + 1;  c : Numerics.mt (p i) < m + 1;  d : ty (p i) = 0 ∨ sg (Numerics.mk (p i)) = -1 ∧ ms (p i) < Numerics.mt (p i)  ⊢ (ty (p i) < 3 ∧ ms (p i) < m + 1 ∧ Numerics.mt (p i) < m + 1) ∧ (ty (p i) = 0 ∨ ms (p i) < Numerics.mt (p i)) -/ tauto
  have := gdual I (S ×ˢ range K) y (fun i x => if x.1 = (ty (p i), ms (p i), mt (p i)) then LK (mk (p i)) x.2 else 0) (fun x => 2*zz B x.2 (sl x.1.1 C x.1.2.1 x.1.2.2)) (fun x => if x.1.1 = 0 then 1/4 else 1/2)
    (fun x => (if x.1.1 = 0 then 4 else 2)*zz B x.2 (sl x.1.1 C x.1.2.1 x.1.2.2)^2) fun x _ t => by
      --> x : (ℕ × ℕ × ℕ) × ℕ;  x✝ : x ∈ S ×ˢ range K;  t : ℝ
      --> ⊢ t * (2 * zz B x.2 (sl x.1.1 C x.1.2.1 x.1.2.2)) - (if x.1.1 = 0 then 1 / 4 else 1 / 2) * t ^ 2 ≤ (if x.1.1 = 0 then 4 else 2) * zz B x.2 (sl x.1.1 C x.1.2.1 x.1.2.2) ^ 2
      generalize zz B _ _ = z; split_ifs; linarith [sq_nonneg (t-4*z)]; /-> z : ℝ;  h✝ : ¬x.1.1 = 0  ⊢ t * (2 * z) - 1 / 2 * t ^ 2 ≤ 2 * z ^ 2 -/ linarith [sq_nonneg (t-2*z)]
  refine le_trans (le_of_eq ?_) (this.trans ?_)
  · rw [mul_sum]; congr 1 <;> refine sum_congr rfl fun i hi => ?_
    --> i : ι;  hi : i ∈ I
    --> ⊢ 2 * (y i * …) = y i * ∑ x ∈ S ×ˢ range K, (if x.1 = (ty (p i), ms (p i), Numerics.mt (p i)) then LK (Numerics.mk (p i)) x.2 else 0) * (2 * zz B x.2 (sl x.1.1 C x.1.2.1 x.1.2.2))
    · simp only [sum_product, ite_mul, zero_mul, sum_ite_irrel, sum_const_zero, sum_ite_eq', me i hi, if_true, mul_left_comm _ (2:ℝ), ← mul_sum, zz]
      --> ⊢ … = 2 * (y i * ∑ x ∈ range K, LK (Numerics.mk (p i)) x * ∑ x_1 ∈ range K, B x x_1 * gap x_1 (sl (ty (p i)) C (ms (p i)) (Numerics.mt (p i))))
      rw [hB _ _ (F.2.2.2.2.2.2.2.2.2.2.2.2.2.2.2.2.1 _ (hp i hi)).2.1]
    --> i : ι;  hi : i ∈ I
    --> ⊢ ∑ j ∈ I, y i * y j * MN (p i) (p j) = ∑ j ∈ I, y i * y j * ∑ x ∈ S ×ˢ range K, (if x.1 = (ty (p i), ms (p i), Numerics.mt (p i)) then LK (Numerics.mk (p i)) x.2 else 0) * ((if x.1.1 = 0 then 1 / 4 else 1 / 2) * if x.1 = (ty (p j), ms (p j), Numerics.mt (p j)) then LK (Numerics.mk (p j)) x.2 else 0)
    · refine sum_congr rfl fun j hj => congrArg _ ?_
      --> j : ι;  hj : j ∈ I  ⊢ MN (p i) (p j) = …
      simp only [sum_product, ite_mul, zero_mul, sum_ite_irrel, sum_const_zero, sum_ite_eq', me i hi, if_true, MN, Prod.mk.injEq, ite_and, NN, mul_sum]
      split_ifs <;> simp <;> exact sum_congr rfl fun _ _ => by ring
  --> ⊢ ∑ x ∈ S ×ˢ range K, (if x.1.1 = 0 then 4 else 2) * zz B x.2 (sl x.1.1 C x.1.2.1 x.1.2.2) ^ 2 ≤ …
  have h : ∀ f : ℕ → ℕ → ℝ, (∀ s t, 0 ≤ f s t) → (∀ s t, f t s = f s t) → ∑ s ∈ range (m+1), ∑ t ∈ range (m+1), (if s < t then 2*f s t else 0) ≤ ∑ s ∈ range (m+1), ∑ t ∈ range (m+1), f s t := fun f a b => by
    --> f : ℕ → ℕ → ℝ;  a : ∀ (s t : ℕ), 0 ≤ f s t;  b : ∀ (s t : ℕ), f t s = f s t
    --> ⊢ (∑ s ∈ range (m + 1), ∑ t ∈ range (m + 1), if s < t then 2 * f s t else 0) ≤ ∑ s ∈ range (m + 1), ∑ t ∈ range (m + 1), f s t
    have := sum_le_sum (s := range (m+1)) fun s _ => sum_le_sum (s := range (m+1)) fun t _ => show (if s < t then 2*f s t else 0)+(if t < s then 2*f t s else 0) ≤ f s t+f s t by
      split_ifs <;> linarith [a s t, b s t]
    --> this : ∑ i ∈ range (m + 1), ∑ i_1 ∈ range (m + 1), ((if i < i_1 then 2 * f i i_1 else 0) + if i_1 < i then 2 * f i_1 i else 0) ≤ ∑ i ∈ range (m + 1), ∑ i_1 ∈ range (m + 1), (f i i_1 + f i i_1)
    simp only [sum_add_distrib] at this; rw [sum_comm (f := fun s t => if t < s then 2*f t s else 0)] at this; /-> this : ((∑ x ∈ range (m + 1), ∑ x_1 ∈ range (m + 1), if x < x_1 then 2 * f x x_1 else 0) + ∑ y ∈ range (m + 1), ∑ x ∈ range (m + 1), if y < x then 2 * f y x else 0) ≤ ∑ x ∈ range (m + 1), ∑ x_1 ∈ range (m + 1), f x x_1 + ∑ x ∈ range (m + 1), ∑ x_1 ∈ range (m + 1), f x x_1 -/ linarith
  rw [sum_product]; simp only [← mul_sum, ← Wq.eq_1, S, sum_filter, sum_product, W3, sum_add_distrib]
  --> ⊢ (∑ x ∈ range 3, ∑ x_1 ∈ range (m + 1), ∑ x_2 ∈ range (m + 1), if x = 0 ∨ x_1 < x_2 then ∑ x_3 ∈ range K, (if x = 0 then 4 else 2) * zz B x_3 (sl x C x_1 x_2) ^ 2 else 0) ≤ ((4 * ∑ i ∈ range (m + 1), ∑ i_1 ∈ range (m + 1), Wq B fun a b => C a i b i_1) + ∑ x ∈ range (m + 1), ∑ x_1 ∈ range (m + 1), Wq B fun a b => C a b x x_1) + ∑ x ∈ range (m + 1), ∑ x_1 ∈ range (m + 1), Wq B fun a b => C x x_1 a b
  rw [sum_range_succ _ 2, sum_range_succ _ 1, sum_range_one]; unfold sl
  refine add_le_add (add_le_add ?_ ?_) ?_
  --> ⊢ (∑ x ∈ range (m + 1), ∑ x_1 ∈ range (m + 1), if 0 = 0 ∨ x < x_1 then ∑ x_2 ∈ range K, (if 0 = 0 then 4 else 2) * (zz B x_2 fun a b => if 0 = 0 then C a x b x_1 else if 0 = 1 then C a b x x_1 else C x x_1 a b) ^ 2 else 0) ≤ 4 * …
  · simp [mul_sum, Wq]
  --> ⊢ (∑ x ∈ range (m + 1), ∑ x_1 ∈ range (m + 1), if 1 = 0 ∨ x < x_1 then ∑ x_2 ∈ range K, (if 1 = 0 then 4 else 2) * (zz B x_2 fun a b => if 1 = 0 then C a x b x_1 else if 1 = 1 then C a b x x_1 else C x x_1 a b) ^ 2 else 0) ≤ …
  · simpa [Wq, mul_sum] using h (fun s t => Wq B fun a b => C a b s t) (fun _ _ => Wq0 ..) fun s t => Wqn B fun a b => hC.2 ..
  --> ⊢ (∑ x ∈ range (m + 1), ∑ x_1 ∈ range (m + 1), if 2 = 0 ∨ x < x_1 then ∑ x_2 ∈ range K, (if 2 = 0 then 4 else 2) * (zz B x_2 fun a b => if 2 = 0 then C a x b x_1 else if 2 = 1 then C a b x x_1 else C x x_1 a b) ^ 2 else 0) ≤ …
  · simpa [Wq, mul_sum] using h (fun s t => Wq B fun a b => C s t a b) (fun _ _ => Wq0 ..) fun s t => Wqn B fun a b => hC.1 ..
lemma en1 (F : Facts) {a} (h : a < m+1) (k : a ≠ 0) : en 1 ≤ en a := by
  obtain ⟨b, rfl⟩ := Nat.exists_eq_succ_of_ne_zero k
  --> b : ℕ;  h : b.succ < m + 1;  k : b.succ ≠ 0  ⊢ en 1 ≤ en b.succ
  have := F.2.2.2.2.2.2.2.2.2.2.2.2.2.2.1.2.2.2.2.2.2 b (by omega); unfold en ev; /-> this : lv (lev 1) ≤ lv (lev (b + 1))  ⊢ lv (lev 1) - 3.98 - (EL - 10 + 24e-3) / 4 ≤ lv (lev b.succ) - 3.98 - (EL - 10 + 24e-3) / 4 -/ linarith
lemma en0 (F : Facts) {a} (h : a < m+1) : en 0 ≤ en a := by
  by_cases k : a = 0; rw [k]; /-> k : ¬a = 0 -/ linarith [en1 F h k, F.2.2.2.2.2.2.2.2.2.2.2.2.2.2.1.2.2.2.2.1]
lemma lowS (F : Facts) {C D} (hC : Anti C) (hD : Anti D) : S4 (m+1) (fun a b c d => if e4 a b c d ≤ 0.25 then D a b c d*C a b c d else 0) = 4*∑ l ∈ range nL, D 0 (lb l) 0 (ld l)*C 0 (lb l) 0 (ld l) := by
  have z1 : ∀ c d, C 0 0 c d = 0 := fun c d => by linarith [hC.1 0 0 c d]
  have z2 : ∀ c d, C c d 0 0 = 0 := fun c d => by linarith [hC.2 c d 0 0]
  have h : ∀ f : ℕ → ℕ → ℝ, f 0 0 = 0 → (∀ a, f a 0 = f 0 a) → (∀ a < m, ∀ b < m, f (a+1) (b+1) = 0) → ∑ a ∈ range (m+1), ∑ b ∈ range (m+1), f a b = 2*∑ b ∈ range (m+1), f 0 b := fun f a b c => by
    --> f : ℕ → ℕ → ℝ;  a : f 0 0 = 0;  b : ∀ (a : ℕ), f a 0 = f 0 a
    --> c : ∀ a < m, ∀ b < m, f (a + 1) (b + 1) = 0
    --> ⊢ ∑ a ∈ range (m + 1), ∑ b ∈ range (m + 1), f a b = 2 * ∑ b ∈ range (m + 1), f 0 b
    simp only [sum_range_succ', sum_add_distrib, a, b (_+1)]; rw [sum_eq_zero fun a ha => sum_eq_zero fun b hb => c a (mem_range.1 ha) b (mem_range.1 hb)]; /-> ⊢ 0 + ∑ k ∈ range m, f 0 (k + 1) + (∑ k ∈ range m, f 0 (k + 1) + 0) = 2 * (∑ k ∈ range m, f 0 (k + 1) + 0) -/ ring
  have big : ∀ a < m, ∀ b < m, ∀ c < m+1, ∀ d < m+1, ¬(c = 0 ∧ d = 0) → 0.25 < en (a+1)+en (b+1)+en c+en d := fun a ha b hb c hc d hd n => by
    --> a : ℕ;  ha : a < m;  b : ℕ;  hb : b < m;  c : ℕ;  hc : c < m + 1;  d : ℕ;  hd : d < m + 1
    --> n : ¬(c = 0 ∧ d = 0)  ⊢ 0.25 < en (a + 1) + en (b + 1) + en c + en d
    have := F.2.2.2.2.2.2.2.2.2.2.2.2.2.2.1.2.2.2.2.2.1; have := en1 F (a := a+1) (by omega) (by omega); have := en1 F (a := b+1) (by omega) (by omega)
    --> this✝¹ : 0.25 < en 0 + 3 * en 1;  this✝ : en 1 ≤ en (a + 1);  this : en 1 ≤ en (b + 1)
    rcases not_and_or.1 n with n|n; linarith [en1 F hc n, en0 F hd]; /-> n : ¬d = 0 -/ linarith [en1 F hd n, en0 F hc]
  rw [S4, h, sum_congr rfl fun b hb => h _ ?_ ?_ ?_, ← mul_sum, ← mul_assoc, ← sum_product']
  --> ⊢ (2 * 2 * ∑ x ∈ range (m + 1) ×ˢ range (m + 1), if e4 0 x.1 0 x.2 ≤ 0.25 then D 0 x.1 0 x.2 * C 0 x.1 0 x.2 else 0) = …
  · congr 1; /-> ⊢ 2 * 2 = 4 -/ norm_num
    --> ⊢ (∑ x ∈ range (m + 1) ×ˢ range (m + 1), …) = …
    symm; refine sum_of_injOn (fun l => (lb l, ld l)) (fun i hi j hj e => ?_) (fun l hl => ?_) (fun x hx n => ?_) fun l hl => (if_pos (F.2.2.2.2.2.2.2.2.2.2.2.2.2.2.2.2.2.1 l (mem_range.1 hl)).2.2.2.1).symm
    --> i : ℕ;  hi : i ∈ ↑(range nL);  j : ℕ;  hj : j ∈ ↑(range nL)
    --> e : (fun l => (lb l, ld l)) i = (fun l => (lb l, ld l)) j  ⊢ i = j
    · simp only [Prod.mk.injEq] at e; /-> e : lb i = lb j ∧ ld i = ld j -/ rw [← (F.2.2.2.2.2.2.2.2.2.2.2.2.2.2.2.2.2.1 i (mem_range.1 hi)).2.2.1, e.1, e.2, (F.2.2.2.2.2.2.2.2.2.2.2.2.2.2.2.2.2.1 j (mem_range.1 hj)).2.2.1]
    --> l : ℕ;  hl : l ∈ ↑(range nL)  ⊢ (fun l => (lb l, ld l)) l ∈ ↑(range (m + 1) ×ˢ range (m + 1))
    · have := F.2.2.2.2.2.2.2.2.2.2.2.2.2.2.2.2.2.1 l (mem_range.1 hl); /-> this : lb l < m + 1 ∧ ld l < m + 1 ∧ li (lb l) (ld l) = l ∧ en 0 + en (lb l) + en 0 + en (ld l) ≤ 0.25 ∧ ∀ r < ny l, yi l r < nM -/ exact mem_product.2 ⟨mem_range.2 this.1, mem_range.2 this.2.1⟩
    --> x : ℕ × ℕ;  hx : x ∈ range (m + 1) ×ˢ range (m + 1);  n : x ∉ (fun l => (lb l, ld l)) '' ↑(range nL)
    --> ⊢ (if e4 0 x.1 0 x.2 ≤ 0.25 then D 0 x.1 0 x.2 * C 0 x.1 0 x.2 else 0) = 0
    · simp only [mem_product, mem_range] at hx
      --> hx : x.1 < m + 1 ∧ x.2 < m + 1
      rcases F.2.2.2.2.2.2.2.2.2.2.2.2.2.2.2.2.2.2.1 _ hx.1 _ hx.2 with k|k|k|k
      --> k : x.1 = 0
      · simp [k, z1]
      --> k : x.2 = 0
      · simp [k, z2]
      --> k : 0.25 < en 0 + en x.1 + en 0 + en x.2
      · exact if_neg k.not_ge
      --> k : li x.1 x.2 < nL ∧ lb (li x.1 x.2) = x.1 ∧ ld (li x.1 x.2) = x.2
      · exact (n ⟨_, mem_range.2 k.1, Prod.ext k.2.1 k.2.2⟩).elim
  --> b : ℕ;  hb : b ∈ range (m + 1)  ⊢ (if e4 0 b 0 0 ≤ 0.25 then D 0 b 0 0 * C 0 b 0 0 else 0) = 0
  · simp [z2]
  --> b : ℕ;  hb : b ∈ range (m + 1)
  --> ⊢ ∀ (a : ℕ), (if e4 0 b a 0 ≤ 0.25 then D 0 b a 0 * C 0 b a 0 else 0) = if e4 0 b 0 a ≤ 0.25 then D 0 b 0 a * C 0 b 0 a else 0
  · intro a; /-> a : ℕ -/ rw [hC.2 _ _ 0 a, hD.2 _ _ 0 a, neg_mul_neg, e4, e4, add_right_comm]
  --> b : ℕ;  hb : b ∈ range (m + 1)
  --> ⊢ ∀ a < m, ∀ b_1 < m, (if e4 0 b (a + 1) (b_1 + 1) ≤ 0.25 then D 0 b (a + 1) (b_1 + 1) * C 0 b (a + 1) (b_1 + 1) else 0) = 0
  · intro c hc d hd; by_cases k : b = 0; /-> c : ℕ;  hc : c < m;  d : ℕ;  hd : d < m;  k : b = 0  ⊢ (if e4 0 b (c + 1) (d + 1) ≤ 0.25 then D 0 b (c + 1) (d + 1) * C 0 b (c + 1) (d + 1) else 0) = 0 -/ simp [k, z1]
    --> c : ℕ;  hc : c < m;  d : ℕ;  hd : d < m;  k : ¬b = 0
    --> ⊢ (if e4 0 b (c + 1) (d + 1) ≤ 0.25 then D 0 b (c + 1) (d + 1) * C 0 b (c + 1) (d + 1) else 0) = 0
    exact if_neg (by have := big c hc d hd 0 (by omega) b (mem_range.1 hb) (by tauto); unfold e4; /-> this : 0.25 < en (c + 1) + en (d + 1) + en 0 + en b  ⊢ ¬en 0 + en b + en (c + 1) + en (d + 1) ≤ 0.25 -/ linarith)
  --> ⊢ (∑ c ∈ range (m + 1), ∑ d ∈ range (m + 1), if e4 0 0 c d ≤ 0.25 then D 0 0 c d * C 0 0 c d else 0) = 0
  · simp [z1]
  --> ⊢ ∀ (a : ℕ), (∑ c ∈ range (m + 1), ∑ d ∈ range (m + 1), if e4 a 0 c d ≤ 0.25 then D a 0 c d * C a 0 c d else 0) = ∑ c ∈ range (m + 1), ∑ d ∈ range (m + 1), if e4 0 a c d ≤ 0.25 then D 0 a c d * C 0 a c d else 0
  · intro a; refine sum_congr rfl fun c _ => sum_congr rfl fun d _ => ?_; /-> a c : ℕ;  x✝¹ : c ∈ range (m + 1);  d : ℕ;  x✝ : d ∈ range (m + 1)  ⊢ (if e4 a 0 c d ≤ 0.25 then D a 0 c d * C a 0 c d else 0) = … -/ rw [hC.1 0 a, hD.1 0 a, neg_mul_neg, e4, e4, add_comm (en a)]
  --> ⊢ ∀ a < m, ∀ b < m, (∑ c ∈ range (m + 1), ∑ d ∈ range (m + 1), if e4 (a + 1) (b + 1) c d ≤ 0.25 then D (a + 1) (b + 1) c d * C (a + 1) (b + 1) c d else 0) = 0
  · refine fun a ha b hb => sum_eq_zero fun c hc => sum_eq_zero fun d hd => ?_
    --> a : ℕ;  ha : a < m;  b : ℕ;  hb : b < m;  c : ℕ;  hc : c ∈ range (m + 1);  d : ℕ
    --> hd : d ∈ range (m + 1)
    --> ⊢ (if e4 (a + 1) (b + 1) c d ≤ 0.25 then D (a + 1) (b + 1) c d * C (a + 1) (b + 1) c d else 0) = 0
    by_cases k : c = 0 ∧ d = 0; /-> k : c = 0 ∧ d = 0 -/ simp [k, z2]
    --> k : ¬(c = 0 ∧ d = 0)
    exact if_neg (big a ha b hb c (mem_range.1 hc) d (mem_range.1 hd) k).not_ge
lemma model (F : Facts) {B} (hB : Inv1 B) {C} (hC : Anti C) : 0 ≤ Phi B (m+1) C := by
  let x := fun l => C 0 (lb l) 0 (ld l)
  let I := (range nL).sigma fun l => range (ny l)
  let y := fun i : (_ : ℕ) × ℕ => x i.1*yv i.1 i.2
  let p := fun i : (_ : ℕ) × ℕ => yi i.1 i.2
  have hp : ∀ i ∈ I, p i < nM := fun i hi => by simp only [I, mem_sigma, mem_range] at hi; /-> i : (_ : ℕ) × ℕ;  hi : i.fst < nL ∧ i.snd < ny i.fst  ⊢ p i < nM -/ exact (F.2.2.2.2.2.2.2.2.2.2.2.2.2.2.2.2.2.1 _ hi.1).2.2.2.2 _ hi.2
  have A := Wdual F hB hC I y p hp
  --> A : 2 * ∑ i ∈ I, y i * gap (Numerics.mk (p i)) (sl (ty (p i)) C (ms (p i)) (Numerics.mt (p i))) - ∑ i ∈ I, ∑ j ∈ I, y i * y j * MN (p i) (p j) ≤ ∑ s ∈ range (m + 1), ∑ t ∈ range (m + 1), W3 B C s t
  have s4 : ∀ f : ℕ×ℕ×ℕ×ℕ → ℝ, ∑ x ∈ range (m+1) ×ˢ range (m+1) ×ˢ range (m+1) ×ˢ range (m+1), f x = S4 (m+1) fun a b c d => f (a,b,c,d) := fun f => by simp only [sum_product, S4]
  let U := fun (f : T4) (x : ℕ×ℕ×ℕ×ℕ) => f x.1 x.2.1 x.2.2.1 x.2.2.2
  have D := gdual I (range (m+1) ×ˢ range (m+1) ×ˢ range (m+1) ×ˢ range (m+1)) y (fun i => U (AU (p i))) (fun x => if U e4 x ≤ 0.25 then 0 else -U C x/2) (fun x => RI (U e4 x)/16)
    (fun x => U e4 x*U C x^2-if U e4 x ≤ 0.25 then (U e4 x*U C x)*U C x else 0) fun x _ t => by
      --> x : ℕ × ℕ × ℕ × ℕ;  x✝ : x ∈ range (m + 1) ×ˢ range (m + 1) ×ˢ range (m + 1) ×ˢ range (m + 1);  t : ℝ
      --> ⊢ (t * if U e4 x ≤ 0.25 then 0 else -U C x / 2) - RI (U e4 x) / 16 * t ^ 2 ≤ U e4 x * U C x ^ 2 - if U e4 x ≤ 0.25 then U e4 x * U C x * U C x else 0
      generalize U e4 x = e, U C x = c; unfold RI quarter; split_ifs <;> try linarith
      --> e c : ℝ;  h✝¹ : ¬e ≤ 0.25;  h✝ : 0.25 < e  ⊢ t * (-c / 2) - 1 / e / 16 * t ^ 2 ≤ e * c ^ 2 - 0
      have : 0 < e := by linarith
      field_simp; /-> ⊢ t * (-(c * e * 16) - t * 2) ≤ 2 * e * 16 * (c ^ 2 * e - 0) -/ linarith [sq_nonneg (t+4*e*c)]
  rw [sum_sub_distrib] at D; simp only [s4, U] at D
  --> D : ((∑ x ∈ I, y x * S4 (m + 1) fun a b c d => AU (p x) a b c d * if e4 a b c d ≤ 0.25 then 0 else -C a b c d / 2) - ∑ x ∈ I, ∑ x_1 ∈ I, y x * y x_1 * S4 (m + 1) fun a b c d => AU (p x) a b c d * (RI (e4 a b c d) / 16 * AU (p x_1) a b c d)) ≤ (S4 (m + 1) fun a b c d => e4 a b c d * C a b c d ^ 2) - S4 (m + 1) fun a b c d => if e4 a b c d ≤ 0.25 then e4 a b c d * C a b c d * C a b c d else 0
  rw [lowS F hC (D := fun a b c d => e4 a b c d*C a b c d) ⟨fun a b c d => by simp only [e4]; rw [hC.1]; ring, fun a b c d => by simp only [e4]; rw [hC.2]; ring⟩] at D
  --> D : … ≤ … - 4 * ∑ l ∈ range nL, e4 0 (lb l) 0 (ld l) * C 0 (lb l) 0 (ld l) * C 0 (lb l) 0 (ld l)
  have e1 : ∀ i ∈ I, y i*S4 (m+1) (fun a b c d => AU (p i) a b c d*if e4 a b c d ≤ 0.25 then 0 else -C a b c d/2) = 2*(y i*∑ l ∈ range nL, AU (p i) 0 (lb l) 0 (ld l)*x l)-2*(y i*gap (mk (p i)) (sl (ty (p i)) C (ms (p i)) (mt (p i)))) := fun i hi => by
    --> i : (_ : ℕ) × ℕ;  hi : i ∈ I
    --> ⊢ (y i * S4 (m + 1) fun a b c d => AU (p i) a b c d * if e4 a b c d ≤ 0.25 then 0 else -C a b c d / 2) = 2 * (y i * ∑ l ∈ range nL, AU (p i) 0 (lb l) 0 (ld l) * x l) - 2 * (y i * gap (Numerics.mk (p i)) (sl (ty (p i)) C (ms (p i)) (Numerics.mt (p i))))
    trans y i*((4*∑ l ∈ range nL, AU (p i) 0 (lb l) 0 (ld l)*C 0 (lb l) 0 (ld l)-4*gap (mk (p i)) (sl (ty (p i)) C (ms (p i)) (mt (p i))))/2); swap; /-> ⊢ y i * ((4 * ∑ l ∈ range nL, AU (p i) 0 (lb l) 0 (ld l) * C 0 (lb l) 0 (ld l) - 4 * …) / 2) = 2 * (y i * ∑ l ∈ range nL, AU (p i) 0 (lb l) 0 (ld l) * x l) - 2 * (y i * gap (Numerics.mk (p i)) (sl (ty (p i)) C (ms (p i)) (Numerics.mt (p i)))) -/ ring
    --> ⊢ … = y i * ((4 * ∑ l ∈ range nL, AU (p i) 0 (lb l) 0 (ld l) * C 0 (lb l) 0 (ld l) - 4 * …) / 2)
    rw [← lowS F hC (AUa _), ← AUe F (hp i hi) hC]; simp only [S4, ← sum_sub_distrib, sum_div]; congr! 5; /-> x✝³ : ℕ;  a✝³ : x✝³ ∈ range (m + 1);  x✝² : ℕ;  a✝² : x✝² ∈ range (m + 1);  x✝¹ : ℕ;  a✝¹ : x✝¹ ∈ range (m + 1);  x✝ : ℕ;  a✝ : x✝ ∈ range (m + 1)  ⊢ (AU (p i) x✝³ x✝² x✝¹ x✝ * if e4 x✝³ x✝² x✝¹ x✝ ≤ 0.25 then 0 else -C x✝³ x✝² x✝¹ x✝ / 2) = ((if e4 x✝³ x✝² x✝¹ x✝ ≤ 0.25 then AU (p i) x✝³ x✝² x✝¹ x✝ * C x✝³ x✝² x✝¹ x✝ else 0) - AU (p i) x✝³ x✝² x✝¹ x✝ * C x✝³ x✝² x✝¹ x✝) / 2 -/ split_ifs <;> ring
  have e2 : ∀ i ∈ I, ∀ j ∈ I, y i*y j*S4 (m+1) (fun a b c d => AU (p i) a b c d*(RI (e4 a b c d)/16*AU (p j) a b c d)) = y i*(y j*Mt (min (p i) (p j)) (max (p i) (p j)))-y i*y j*MN (p i) (p j) := fun i hi j hj => by
    --> i : (_ : ℕ) × ℕ;  hi : i ∈ I;  j : (_ : ℕ) × ℕ;  hj : j ∈ I
    --> ⊢ (y i * y j * S4 (m + 1) fun a b c d => AU (p i) a b c d * (RI (e4 a b c d) / 16 * AU (p j) a b c d)) = y i * (y j * Mt (min (p i) (p j)) (max (p i) (p j))) - y i * y j * MN (p i) (p j)
    rw [Mte F (hp i hi) (hp j hj), MR]; simp only [S4, div_mul_eq_mul_div, ← mul_div_assoc, ← sum_div]; ring
  rw [sum_congr rfl e1, sum_congr rfl fun i hi => sum_congr rfl (e2 i hi)] at D
  --> D : ∑ x_1 ∈ I, (2 * (y x_1 * ∑ l ∈ range nL, AU (p x_1) 0 (lb l) 0 (ld l) * x l) - 2 * (y x_1 * gap (Numerics.mk (p x_1)) (sl (ty (p x_1)) C (ms (p x_1)) (Numerics.mt (p x_1))))) - ∑ i ∈ I, ∑ x ∈ I, (y i * (y x * Mt (min (p i) (p x)) (max (p i) (p x))) - y i * y x * MN (p i) (p x)) ≤ …
  simp only [sum_sub_distrib, ← mul_sum] at D
  --> D : 2 * ∑ i ∈ I, y i * ∑ l ∈ range nL, AU (p i) 0 (lb l) 0 (ld l) * x l - 2 * ∑ i ∈ I, y i * gap (Numerics.mk (p i)) (sl (ty (p i)) C (ms (p i)) (Numerics.mt (p i))) - (∑ x ∈ I, y x * ∑ i ∈ I, y i * Mt (min (p x) (p i)) (max (p x) (p i)) - ∑ x ∈ I, ∑ x_1 ∈ I, y x * y x_1 * MN (p x) (p x_1)) ≤ …
  have P := F.2.2.2.2.2.2.2.2.2.2.2.2.2.2.2.2.2.2.2.1 x
  simp only [mul_add (x _), add_mul _ _ (x _), sum_add_distrib, diagq] at P
  --> P : 0 ≤ ∑ x_1 ∈ range nL, ∑ x_2 ∈ range nL, (x x_1 * ∑ r ∈ range (ny x_1), yv x_1 r * MY x_2 (yi x_1 r)) * x x_2 + ∑ i ∈ range nL, … * x i ^ 2
  have e3 : ∑ i ∈ range nL, ∑ j ∈ range nL, x i*(∑ r ∈ range (ny i), yv i r*MY j (yi i r))*x j = 2*∑ i ∈ I, y i*∑ l ∈ range nL, AU (p i) 0 (lb l) 0 (ld l)*x l-∑ i ∈ I, y i*∑ j ∈ I, y j*Mt (min (p i) (p j)) (max (p i) (p j)) := by
    simp only [I, sum_sigma, mul_sum, sum_mul, ← sum_sub_distrib]
    --> ⊢ ∑ x_1 ∈ range nL, ∑ x_2 ∈ range nL, ∑ i ∈ range (ny x_1), x x_1 * (yv x_1 i * MY x_2 (yi x_1 i)) * x x_2 = ∑ x_1 ∈ range nL, ∑ x_2 ∈ range (ny x_1), ∑ x_3 ∈ range nL, (2 * (y ⟨x_1, x_2⟩ * (AU (p ⟨x_1, x_2⟩) 0 (lb x_3) 0 (ld x_3) * x x_3)) - ∑ i ∈ range (ny x_3), y ⟨x_1, x_2⟩ * (y ⟨x_3, i⟩ * Mt (min (p ⟨x_1, x_2⟩) (p ⟨x_3, i⟩)) (max (p ⟨x_1, x_2⟩) (p ⟨x_3, i⟩))))
    refine sum_congr rfl fun i _ => ?_; rw [sum_comm]; refine sum_congr rfl fun r _ => sum_congr rfl fun l _ => ?_
    --> i : ℕ;  x✝² : i ∈ range nL;  r : ℕ;  x✝¹ : r ∈ range (ny i);  l : ℕ;  x✝ : l ∈ range nL
    --> ⊢ x i * (yv i r * MY l (yi i r)) * x l = 2 * (y ⟨i, r⟩ * (AU (p ⟨i, r⟩) 0 (lb l) 0 (ld l) * x l)) - ∑ i_1 ∈ range (ny l), y ⟨i, r⟩ * (y ⟨l, i_1⟩ * Mt (min (p ⟨i, r⟩) (p ⟨l, i_1⟩)) (max (p ⟨i, r⟩) (p ⟨l, i_1⟩)))
    simp only [MY, y, p, mul_assoc, ← mul_sum]; /-> ⊢ x i * (yv i r * ((2 * AU (yi i r) 0 (lb l) 0 (ld l) - ∑ r_1 ∈ range (ny l), yv l r_1 * Mt (min (yi i r) (yi l r_1)) (max (yi i r) (yi l r_1))) * x l)) = 2 * (x i * (yv i r * (AU (yi i r) 0 (lb l) 0 (ld l) * x l))) - x i * (yv i r * (x l * ∑ i_1 ∈ range (ny l), yv l i_1 * Mt (min (yi i r) (yi l i_1)) (max (yi i r) (yi l i_1)))) -/ ring
  have e5 : ∑ i ∈ range nL, 4*(en 0+en (lb i)+en 0+en (ld i))*x i^2 = 4*∑ l ∈ range nL, e4 0 (lb l) 0 (ld l)*x l*x l := by rw [mul_sum]; congr! 1; unfold e4; /-> x✝ : ℕ;  a✝ : x✝ ∈ range nL  ⊢ 4 * (en 0 + en (lb x✝) + en 0 + en (ld x✝)) * x x✝ ^ 2 = 4 * ((en 0 + en (lb x✝) + en 0 + en (ld x✝)) * x x✝ * x x✝) -/ ring
  have e6 : S4 (m+1) (fun a b c d => e4 a b c d*C a b c d^2) ≤ S4 (m+1) (fun a b c d => e4 (min a m) (min b m) (min c m) (min d m)*C a b c d^2) := S4le fun a _ b _ c _ d _ => by
    --> a : ℕ;  x✝³ : a < m + 1;  b : ℕ;  x✝² : b < m + 1;  c : ℕ;  x✝¹ : c < m + 1;  d : ℕ;  x✝ : d < m + 1
    --> ⊢ e4 a b c d * C a b c d ^ 2 ≤ e4 (min a m) (min b m) (min c m) (min d m) * C a b c d ^ 2
    iterate 4 rw [min_eq_left (by omega)]
  unfold Phi; simp only [x] at *; linarith
lemma src {n k : ℕ} {f g : ℕ → ℝ} (h : n = k) (e : ∀ i < k, f i = g i) : ∑ i ∈ range n, f i = ∑ i ∈ range k, g i := h ▸ sum_congr rfl fun i hi => e i (h ▸ mem_range.1 hi)
lemma Wqc (B) {f g : ℕ → ℕ → ℝ} (h : ∀ a < m, ∀ b < m, f a b = g a b) : Wq B f = Wq B g := by
  unfold Wq zz gap; congr! 7 with _ _ _ _ a ha b hb; /-> x✝¹ : ℕ;  a✝¹ : x✝¹ ∈ range K;  x✝ : ℕ;  a✝ : x✝ ∈ range K;  a : ℕ;  ha : a ∈ range m;  b : ℕ;  hb : b ∈ range m  ⊢ f a b = g a b -/ exact h a (mem_range.1 ha) b (mem_range.1 hb)
def gh (a : ℕ) : ℕ := if a < m then 0 else 1
def gx (n a : ℕ) : ℕ := if a < m then a else n
def Cg (k n : ℕ) (C : T4) : T4 := fun a b c d => if gh a+gh b+(gh c+gh d) = k then C (gx n a) (gx n b) (gx n c) (gx n d) else 0
lemma Cga (k n) {C} (h : Anti C) : Anti (Cg k n C) := by
  constructor <;> intro a b c d <;> unfold Cg
  --> a b c d : ℕ
  --> ⊢ (if gh b + gh a + (gh c + gh d) = k then C (gx n b) (gx n a) (gx n c) (gx n d) else 0) = -if gh a + gh b + (gh c + gh d) = k then C (gx n a) (gx n b) (gx n c) (gx n d) else 0
  · rw [add_comm (gh b), h.1]; /-> ⊢ (if gh a + gh b + (gh c + gh d) = k then -… else 0) = -if gh a + gh b + (gh c + gh d) = k then C (gx n a) (gx n b) (gx n c) (gx n d) else 0 -/ split_ifs <;> simp
  --> a b c d : ℕ
  --> ⊢ (if gh a + gh b + (gh d + gh c) = k then C (gx n a) (gx n b) (gx n d) (gx n c) else 0) = -if gh a + gh b + (gh c + gh d) = k then C (gx n a) (gx n b) (gx n c) (gx n d) else 0
  · rw [add_comm (gh d), h.2]; split_ifs <;> simp
lemma W3g (B k n C s t) : W3 B (Cg k n C) s t = if gh s+gh t = k then W3 B C (gx n s) (gx n t) else 0 := by
  have a : ∀ a < m, gh a = 0 ∧ gx n a = a := by simp +contextual [gh, gx]
  trans W3 B (fun a b c d => if gh s+gh t = k then C a b c d else 0) (gx n s) (gx n t)
  --> ⊢ W3 B (Cg k n C) s t = W3 B (fun a b c d => if gh s + gh t = k then C a b c d else 0) (gx n s) (gx n t)
  · unfold W3; /-> ⊢ (((4 * Wq B fun a b => Cg k n C a s b t) + Wq B fun a b => Cg k n C a b s t) + Wq B fun a b => Cg k n C s t a b) = ((4 * Wq B fun a b => … a (gx n s) b (gx n t)) + Wq B fun a b => (fun a b c d => if gh s + gh t = k then C a b c d else 0) a b (gx n s) (gx n t)) + Wq B fun a b => (fun a b c d => if gh s + gh t = k then C a b c d else 0) (gx n s) (gx n t) a b -/ refine congrArg₂ _ (congrArg₂ _ (congrArg _ ?_) ?_) ?_ <;> exact Wqc B fun x hx y hy => by simp [Cg, a x hx, a y hy]
  --> ⊢ W3 B (fun a b c d => if gh s + gh t = k then C a b c d else 0) (gx n s) (gx n t) = …
  split_ifs <;> simp [W3, Wqz]
lemma ghost (F : Facts) {B} (hB : Inv1 B) {C} (hC : Anti C) (n) (hn : m ≤ n) : 0 ≤ Phi B n C := by
  have g0 : ∀ a : Fin m, gh a = 0 := by simp [gh]
  have g1 : gh m = 1 := by simp [gh]
  have x0 : ∀ n, ∀ a : Fin m, gx n a = a := by simp [gx]
  have x1 : ∀ n, gx n m = n := by simp [gx]
  induction n, hn using Nat.le_induction with
  | base =>
    --> ⊢ 0 ≤ Phi B m C
    refine (model F hB (Cga 0 0 hC)).trans_eq ?_
    --> ⊢ Phi B (m + 1) (Cg 0 0 C) = Phi B m C
    simp only [Phi, S4, sum_range_succ, W3g]; simp [sum_range, Cg, g0, g1, x0]
  | succ n hn ih =>
    --> ih : 0 ≤ Phi B n C  ⊢ 0 ≤ Phi B (n + 1) C
    have M := model F hB (Cga 1 n hC)
    --> M : 0 ≤ Phi B (m + 1) (Cg 1 n C)
    obtain ⟨t, ht⟩ : ∃ t : T4, ∀ a b c d, e4 (min a m) (min b m) (min c m) (min d m)*C a b c d^2 = t a b c d := ⟨_, fun _ _ _ _ => rfl⟩
    have tp : ∀ a b c d, 2 ≤ gh a+gh b+gh c+gh d → 0 ≤ t a b c d := fun a b c d h => by
      --> a b c d : ℕ;  h : 2 ≤ gh a + gh b + gh c + gh d  ⊢ 0 ≤ t a b c d
      rw [← ht]; refine mul_nonneg ?_ (sq_nonneg _)
      --> ⊢ 0 ≤ e4 (min a m) (min b m) (min c m) (min d m)
      have : ∀ a, en 0+gh a*(en m-en 0) ≤ en (min a m) := fun a => by
        --> h : 2 ≤ gh a✝ + gh b + gh c + gh d  ⊢ en 0 + ↑(gh a) * (en m - en 0) ≤ en (min a m)
        unfold gh; split_ifs with h; simpa using en0 F (by omega); /-> h : ¬a < m  ⊢ en 0 + ↑1 * (en m - en 0) ≤ en (min a m) -/ simp [not_lt.1 h]
      have h : (2:ℝ) ≤ gh a+gh b+gh c+gh d := by exact_mod_cast h
      unfold e4; /-> ⊢ 0 ≤ en (min a m) + en (min b m) + en (min c m) + en (min d m) -/ nlinarith [this a, this b, this c, this d, en0 F m.lt_succ_self, F.2.2.2.2.2.2.2.2.2.2.2.2.2.2.1.2.2.2.1]
    have tg : ∀ a b c d, e4 (min a m) (min b m) (min c m) (min d m)*Cg 1 n C a b c d^2 = if gh a+gh b+(gh c+gh d) = 1 then t (gx n a) (gx n b) (gx n c) (gx n d) else 0 := fun a b c d => by
      --> a b c d : ℕ
      --> ⊢ e4 (min a m) (min b m) (min c m) (min d m) * Cg 1 n C a b c d ^ 2 = if gh a + gh b + (gh c + gh d) = 1 then t (gx n a) (gx n b) (gx n c) (gx n d) else 0
      have : ∀ a, min (gx n a) m = min a m := fun a => by unfold gx; /-> ⊢ min (if a < m then a else n) m = min a m -/ split_ifs <;> omega
      simp [← ht, this, Cg]
    have w0 : ∀ s t, 0 ≤ W3 B C s t := fun s t => by unfold W3 Wq; positivity
    have g2 : ∀ a, m ≤ a → gh a = 1 := by simp [gh]
    have gn := g2 n hn
    --> gn : gh n = 1
    simp only [Phi, tg, W3g, S4, sum_range_succ] at M; simp [sum_range, g0, g1, x0, x1, sum_add_distrib] at M
    --> M : 0 ≤ ∑ x, ∑ x_1, ∑ x_2, t (↑x) (↑x_1) (↑x_2) n + ∑ x, ∑ x_1, ∑ x_2, t (↑x) (↑x_1) n ↑x_2 + ∑ x, ∑ x_1, ∑ x_2, t (↑x) n ↑x_1 ↑x_2 + ∑ x, ∑ x_1, ∑ x_2, t n ↑x ↑x_1 ↑x_2 + (∑ x, W3 B C (↑x) n + ∑ x, W3 B C n ↑x)
    simp only [Phi, ht, S4, sum_range_succ, sum_add_distrib] at ih ⊢
    --> ih : 0 ≤ ∑ x ∈ range n, ∑ x_1 ∈ range n, ∑ x_2 ∈ range n, ∑ x_3 ∈ range n, t x x_1 x_2 x_3 + ∑ s ∈ range n, ∑ t ∈ range n, W3 B C s t
    --> ⊢ (long)
    have m1 : ∀ (f g : ℕ → ℝ), (∀ a, f a ≤ g a) → (∀ a, gh a = 1 → 0 ≤ g a) → ∑ a : Fin m, f a ≤ ∑ a ∈ range n, g a := fun f g a b => by
      --> f g : ℕ → ℝ;  a : ∀ (a : ℕ), f a ≤ g a;  b : ∀ (a : ℕ), gh a = 1 → 0 ≤ g a
      --> ⊢ ∑ a, f ↑a ≤ ∑ a ∈ range n, g a
      rw [← sum_range]; /-> ⊢ ∑ i ∈ range m, f i ≤ ∑ a ∈ range n, g a -/ exact (sum_le_sum fun i _ => a i).trans (sum_le_sum_of_subset_of_nonneg (range_mono hn) fun i _ h => b i (g2 i (by simpa using h)))
    have p1 : ∀ g : ℕ → ℝ, (∀ a, 0 ≤ g a) → 0 ≤ ∑ a ∈ range n, g a := fun g h => sum_nonneg fun a _ => h a
    have p2 := fun (g : ℕ → ℕ → ℝ) (h : ∀ a b, 0 ≤ g a b) => p1 _ fun a => p1 _ (h a)
    --> p2 : ∀ (g : ℕ → ℕ → ℝ), (∀ (a b : ℕ), 0 ≤ g a b) → 0 ≤ ∑ a ∈ range n, ∑ a_1 ∈ range n, g a a_1
    --> ⊢ (long)
    have m3 : ∀ f : ℕ → ℕ → ℕ → ℝ, (∀ a b c, 1 ≤ gh a+gh b+gh c → 0 ≤ f a b c) → ∑ a : Fin m, ∑ b : Fin m, ∑ c : Fin m, f a b c ≤ ∑ a ∈ range n, ∑ b ∈ range n, ∑ c ∈ range n, f a b c := fun f h =>
      m1 (fun a => ∑ b : Fin m, ∑ c : Fin m, f a b c) _ (fun a => m1 (fun b => ∑ c : Fin m, f a b c) _ (fun b => m1 (f a b) _ (fun _ => le_rfl) fun c k => h _ _ _ (by omega)) fun b k => p1 _ fun c => h _ _ _ (by omega)) fun a k => p2 _ fun b c => h _ _ _ (by omega)
    have := p1 (fun a => t n n n a) (by intros; apply tp; /-> ⊢ 2 ≤ gh n + gh n + gh n + gh a✝ -/ omega)
    --> this : 0 ≤ ∑ a ∈ range n, t n n n a  ⊢ (long)
    have := p1 (fun a => t n n a n) (by intros; apply tp; /-> ⊢ 2 ≤ gh n + gh n + gh a✝ + gh n -/ omega)
    --> this : 0 ≤ ∑ a ∈ range n, t n n a n  ⊢ (long)
    have := p2 (fun a b => t n n a b) (by intros; apply tp; /-> ⊢ 2 ≤ gh n + gh n + gh a✝ + gh b✝ -/ omega)
    --> this : 0 ≤ ∑ a ∈ range n, ∑ a_1 ∈ range n, t n n a a_1  ⊢ (long)
    have := p1 (fun a => t n a n n) (by intros; apply tp; /-> ⊢ 2 ≤ gh n + gh a✝ + gh n + gh n -/ omega)
    --> this : 0 ≤ ∑ a ∈ range n, t n a n n  ⊢ (long)
    have := p2 (fun a b => t n a n b) (by intros; apply tp; /-> ⊢ 2 ≤ gh n + gh a✝ + gh n + gh b✝ -/ omega)
    --> this : 0 ≤ ∑ a ∈ range n, ∑ a_1 ∈ range n, t n a n a_1  ⊢ (long)
    have := p2 (fun a b => t n a b n) (by intros; apply tp; /-> ⊢ 2 ≤ gh n + gh a✝ + gh b✝ + gh n -/ omega)
    --> this : 0 ≤ ∑ a ∈ range n, ∑ a_1 ∈ range n, t n a a_1 n  ⊢ (long)
    have := m3 (fun a b c => t n a b c) (by intros; apply tp; /-> a✝ : 1 ≤ gh a✝¹ + gh b✝ + gh c✝  ⊢ 2 ≤ gh n + gh a✝¹ + gh b✝ + gh c✝ -/ omega)
    --> this : ∑ a, ∑ b, ∑ c, t n ↑a ↑b ↑c ≤ ∑ a ∈ range n, ∑ b ∈ range n, ∑ c ∈ range n, t n a b c  ⊢ (long)
    have := p1 (fun a => t a n n n) (by intros; apply tp; /-> ⊢ 2 ≤ gh a✝ + gh n + gh n + gh n -/ omega)
    --> this : 0 ≤ ∑ a ∈ range n, t a n n n  ⊢ (long)
    have := p2 (fun a b => t a n n b) (by intros; apply tp; /-> ⊢ 2 ≤ gh a✝ + gh n + gh n + gh b✝ -/ omega)
    --> this : 0 ≤ ∑ a ∈ range n, ∑ a_1 ∈ range n, t a n n a_1  ⊢ (long)
    have := p2 (fun a b => t a n b n) (by intros; apply tp; /-> ⊢ 2 ≤ gh a✝ + gh n + gh b✝ + gh n -/ omega)
    --> this : 0 ≤ ∑ a ∈ range n, ∑ a_1 ∈ range n, t a n a_1 n  ⊢ (long)
    have := m3 (fun a b c => t a n b c) (by intros; apply tp; /-> a✝ : 1 ≤ gh a✝¹ + gh b✝ + gh c✝  ⊢ 2 ≤ gh a✝¹ + gh n + gh b✝ + gh c✝ -/ omega)
    --> this : ∑ a, ∑ b, ∑ c, t (↑a) n ↑b ↑c ≤ ∑ a ∈ range n, ∑ b ∈ range n, ∑ c ∈ range n, t a n b c
    --> ⊢ (long)
    have := p2 (fun a b => t a b n n) (by intros; apply tp; /-> ⊢ 2 ≤ gh a✝ + gh b✝ + gh n + gh n -/ omega)
    --> this : 0 ≤ ∑ a ∈ range n, ∑ a_1 ∈ range n, t a a_1 n n  ⊢ (long)
    have := m3 (fun a b c => t a b n c) (by intros; apply tp; /-> a✝ : 1 ≤ gh a✝¹ + gh b✝ + gh c✝  ⊢ 2 ≤ gh a✝¹ + gh b✝ + gh n + gh c✝ -/ omega)
    --> this : ∑ a, ∑ b, ∑ c, t (↑a) (↑b) n ↑c ≤ ∑ a ∈ range n, ∑ b ∈ range n, ∑ c ∈ range n, t a b n c
    --> ⊢ (long)
    have := m3 (fun a b c => t a b c n) (by intros; apply tp; /-> a✝ : 1 ≤ gh a✝¹ + gh b✝ + gh c✝  ⊢ 2 ≤ gh a✝¹ + gh b✝ + gh c✝ + gh n -/ omega)
    --> this : ∑ a, ∑ b, ∑ c, t (↑a) (↑b) (↑c) n ≤ ∑ a ∈ range n, ∑ b ∈ range n, ∑ c ∈ range n, t a b c n
    --> ⊢ (long)
    linarith [tp n n n n (by omega), w0 n n, m1 (W3 B C n) _ (fun _ => le_rfl) fun _ _ => w0 .., m1 (W3 B C · n) _ (fun _ => le_rfl) fun _ _ => w0 ..]
abbrev Cf := Fin 4 → E3
lemma dne {i j : Fin 4} (h : i ≠ j) : ∀ᵐ x : Cf, x i ≠ x j := by
  have := Measure.addHaar_submodule (volume : Measure Cf) (LinearMap.eqLocus (LinearMap.proj i) (LinearMap.proj j)) fun e => by
    --> e : (LinearMap.proj i).eqLocus (LinearMap.proj j) = ⊤  ⊢ False
    simpa [h.symm, e3] using Submodule.eq_top_iff'.1 e (Pi.single i (e3 0))
  --> this : volume ↑((LinearMap.proj i).eqLocus (LinearMap.proj j)) = 0
  exact measure_eq_zero_iff_ae_notMem.1 this
open Matrix ProbabilityTheory
def pd (ψ : Cf → ℝ) (i : Fin 4) (k : Fin 3) (x : Cf) := fderiv ℝ ψ x (Pi.single i (EuclideanSpace.single k 1))
abbrev V4 := Fin 4 → ℝ
abbrev Mx := Matrix (Fin 4) (Fin 4) ℝ
def g4 (A : Mx) (b x : V4) := exp (-(x ⬝ᵥ A *ᵥ x)+2*(b ⬝ᵥ x))
def Z4 (A : Mx) (b : V4) := π^2/√A.det*exp (b ⬝ᵥ A⁻¹ *ᵥ b)
lemma HI.nz {X} [MeasureSpace X] {f : X → ℝ} {v} (p : 0 < v) (h : ∫ x, f x = v) : HI f v := ⟨.of_integral_ne_zero (h ▸ p.ne'), h⟩
section
variable {A : Mx} (hA : A.PosDef)
include hA
lemma Z4p (b) : 0 < Z4 A b := by have := hA.det_pos; unfold Z4; positivity
lemma msy (x y : V4) : x ⬝ᵥ A *ᵥ y = y ⬝ᵥ A *ᵥ x := by
  rw [dotProduct_mulVec, ← mulVec_transpose, show Aᵀ = A from hA.1, dotProduct_comm]
open scoped MatrixOrder in
lemma g4H (b) : HI (g4 A b) (Z4 A b) := by
  refine .nz (Z4p hA b) ?_
  --> ⊢ ∫ (x : V4), g4 A b x = Z4 A b
  obtain ⟨L, hL⟩ := CStarAlgebra.nonneg_iff_eq_star_mul_self.1 hA.posSemidef.nonneg
  --> L : Matrix (Fin 4) (Fin 4) ℝ;  hL : A = star L * L
  replace hL : A = Lᵀ*L := hL
  have d : A.det = L.det^2 := by rw [hL]; /-> ⊢ (Lᵀ * L).det = L.det ^ 2 -/ simp [sq]
  have d0 : L.det ≠ 0 := fun h => hA.det_pos.ne' (by simp [d, h])
  have u : A *ᵥ A⁻¹ *ᵥ b = b := by rw [mulVec_mulVec, A.mul_nonsing_inv hA.det_pos.ne'.isUnit, one_mulVec]
  have e : ∀ x, g4 A b (x+A⁻¹ *ᵥ b) = exp (b ⬝ᵥ A⁻¹ *ᵥ b)*∏ i, exp (-1*toLin' L x i^2) := fun x => by
    --> x : V4  ⊢ g4 A b (x + A⁻¹ *ᵥ b) = rexp (b ⬝ᵥ A⁻¹ *ᵥ b) * ∏ i, rexp (-1 * (toLin' L) x i ^ 2)
    rw [← exp_sum, ← exp_add, g4]; congr 1
    --> ⊢ -((x + A⁻¹ *ᵥ b) ⬝ᵥ A *ᵥ (x + A⁻¹ *ᵥ b)) + 2 * b ⬝ᵥ (x + A⁻¹ *ᵥ b) = b ⬝ᵥ A⁻¹ *ᵥ b + ∑ x_1, -1 * (toLin' L) x x_1 ^ 2
    have : x ⬝ᵥ A *ᵥ x = ∑ i, (L *ᵥ x) i^2 := by rw [hL, ← mulVec_mulVec, dotProduct_mulVec, vecMul_transpose]; /-> ⊢ L *ᵥ x ⬝ᵥ L *ᵥ x = ∑ i, (L *ᵥ x) i ^ 2 -/ simp only [dotProduct, sq]
    simp only [mulVec_add, dotProduct_add, add_dotProduct, msy hA (A⁻¹ *ᵥ b) x, u, this, ← mul_sum, toLin'_apply, dotProduct_comm b]; /-> ⊢ -(∑ i, (L *ᵥ x) i ^ 2 + x ⬝ᵥ b + (x ⬝ᵥ b + A⁻¹ *ᵥ b ⬝ᵥ b)) + 2 * (x ⬝ᵥ b + A⁻¹ *ᵥ b ⬝ᵥ b) = A⁻¹ *ᵥ b ⬝ᵥ b + -1 * ∑ i, (L *ᵥ x) i ^ 2 -/ ring
  rw [← integral_add_right_eq_self _ (A⁻¹ *ᵥ b)]; simp only [e, integral_const_mul]
  --> ⊢ rexp (b ⬝ᵥ A⁻¹ *ᵥ b) * ∫ (a : Fin 4 → ℝ), ∏ i, rexp (-1 * (toLin' L) a i ^ 2) ∂ℙ = Z4 A b
  rw [← integral_map (φ := toLin' L) (f := fun x : V4 => ∏ i, exp (-1*x i^2)) (LinearMap.continuous_of_finiteDimensional _).aemeasurable (Continuous.aestronglyMeasurable (by fun_prop)),
    Real.map_matrix_volume_pi_eq_smul_volume_pi d0, integral_smul_measure, integral_fintype_prod_volume_eq_prod fun _ (x : ℝ) => exp (-1*x^2), integral_gaussian, Z4, d, sqrt_sq_eq_abs]
  --> ⊢ rexp (b ⬝ᵥ A⁻¹ *ᵥ b) * (ENNReal.ofReal |L.det⁻¹|).toReal • ∏ i, √(π / 1) = π ^ 2 / |L.det| * rexp (b ⬝ᵥ A⁻¹ *ᵥ b)
  simp [show √π^4 = π^2 by rw [pow_mul _ 2 2, sq_sqrt pi_pos.le]]; /-> ⊢ rexp (b ⬝ᵥ A⁻¹ *ᵥ b) * (|L.det|⁻¹ * π ^ 2) = π ^ 2 / |L.det| * rexp (b ⬝ᵥ A⁻¹ *ᵥ b) -/ ring
lemma law (b w : V4) (v : NNReal) (hv : (v:ℝ) = w ⬝ᵥ A⁻¹ *ᵥ w/2) (f : ℝ → ℝ) (hf : Continuous f) (I : Integrable f (gaussianReal (w ⬝ᵥ A⁻¹ *ᵥ b) v)) :
    HI (fun x => g4 A b x*f (w ⬝ᵥ x)) (Z4 A b*∫ y, f y ∂gaussianReal (w ⬝ᵥ A⁻¹ *ᵥ b) v) := by
  have z := Z4p hA b
  --> z : 0 < Z4 A b
  let μ := volume.withDensity fun x => ENNReal.ofReal (g4 A b x/Z4 A b)
  have i := (g4H hA b).1.div_const (Z4 A b)
  --> i : Integrable (fun x => g4 A b x / Z4 A b) ℙ
  have : IsFiniteMeasure μ := isFiniteMeasure_withDensity_ofReal i.2
  have t : ∀ x (y : ℝ), (ENNReal.ofReal (g4 A b x/Z4 A b)).toReal • y = g4 A b x*y/Z4 A b := fun x y => by rw [ENNReal.toReal_ofReal (by unfold g4; positivity), smul_eq_mul]; /-> x : V4;  y : ℝ  ⊢ g4 A b x / Z4 A b * y = g4 A b x * y / Z4 A b -/ ring
  have e : ∀ g : V4 → ℝ, ∫ x, g x ∂μ = (∫ x, g4 A b x*g x)/Z4 A b := fun g => by
    --> g : V4 → ℝ  ⊢ ∫ (x : V4), g x ∂μ = (∫ (x : V4), g4 A b x * g x) / Z4 A b
    rw [integral_withDensity_eq_integral_toReal_smul₀ i.aemeasurable.ennreal_ofReal (by simp)]; /-> ⊢ ∫ (x : V4), (ENNReal.ofReal (g4 A b x / Z4 A b)).toReal • g x = (∫ (x : V4), g4 A b x * g x) / Z4 A b -/ simp only [t, integral_div]
  have mw : AEMeasurable (fun x : V4 => w ⬝ᵥ x) μ := Continuous.aemeasurable (by fun_prop)
  have M : mgf id (gaussianReal (w ⬝ᵥ A⁻¹ *ᵥ b) v) = mgf (fun x => w ⬝ᵥ x) μ := by
    ext s; rw [mgf_id_gaussianReal, mgf, e, ((g4H hA (b+(s/2) • w)).cg (fun x => by simp only [g4, ← exp_add, add_dotProduct, smul_dotProduct, smul_eq_mul]; congr 1; ring) rfl).2, eq_div_iff z.ne', Z4, Z4, mul_left_comm, ← exp_add]
    --> s : ℝ
    --> ⊢ π ^ 2 / √(det A) * rexp (w ⬝ᵥ A⁻¹ *ᵥ b * s + ↑v * s ^ 2 / 2 + b ⬝ᵥ A⁻¹ *ᵥ b) = π ^ 2 / √(det A) * rexp ((b + (s / 2) • w) ⬝ᵥ A⁻¹ *ᵥ (b + (s / 2) • w))
    congr 2; simp only [hv, mulVec_add, mulVec_smul, add_dotProduct, dotProduct_add, smul_dotProduct, dotProduct_smul, smul_eq_mul, msy hA.inv b w]; /-> ⊢ w ⬝ᵥ A⁻¹ *ᵥ b * s + w ⬝ᵥ A⁻¹ *ᵥ w / 2 * s ^ 2 / 2 + b ⬝ᵥ A⁻¹ *ᵥ b = b ⬝ᵥ A⁻¹ *ᵥ b + s / 2 * w ⬝ᵥ A⁻¹ *ᵥ b + s / 2 * (w ⬝ᵥ A⁻¹ *ᵥ b + s / 2 * w ⬝ᵥ A⁻¹ *ᵥ w) -/ ring
  have E := Measure.ext_of_complexMGF_eq aemeasurable_id mw (funext fun z => eqOn_complexMGF_of_mgf M (by simp))
  --> E : Measure.map id (gaussianReal (w ⬝ᵥ A⁻¹ *ᵥ b) v) = Measure.map (fun x => w ⬝ᵥ x) μ
  rw [Measure.map_id] at E; rw [E] at I ⊢
  --> I : Integrable f (Measure.map (fun x => w ⬝ᵥ x) μ)
  --> E : gaussianReal (w ⬝ᵥ A⁻¹ *ᵥ b) v = Measure.map (fun x => w ⬝ᵥ x) μ
  --> ⊢ HI (fun x => g4 A b x * f (w ⬝ᵥ x)) (Z4 A b * ∫ (y : ℝ), f y ∂Measure.map (fun x => w ⬝ᵥ x) μ)
  refine ⟨?_, by rw [integral_map mw hf.aestronglyMeasurable, e]; /-> ⊢ ∫ (x : V4), (fun x => g4 A b x * f (w ⬝ᵥ x)) x = Z4 A b * ((∫ (x : V4), g4 A b x * f (w ⬝ᵥ x)) / Z4 A b) -/ field_simp⟩
  --> ⊢ Integrable (fun x => g4 A b x * f (w ⬝ᵥ x)) ℙ
  have := ((integrable_withDensity_iff_integrable_smul₀' i.aemeasurable.ennreal_ofReal (by simp)).1 (I.comp_aemeasurable mw)).mul_const (Z4 A b)
  --> this : Integrable (fun x => (ENNReal.ofReal (g4 A b x / Z4 A b)).toReal • (f ∘ fun x => w ⬝ᵥ x) x * Z4 A b) ℙ
  simpa only [t, div_mul_cancel₀ _ z.ne', Function.comp] using this
lemma sqH (b w : V4) (c : ℝ) : HI (fun x => g4 A b x*(w ⬝ᵥ x-c)^2) (Z4 A b*(w ⬝ᵥ A⁻¹ *ᵥ w/2+(w ⬝ᵥ A⁻¹ *ᵥ b-c)^2)) := by
  obtain ⟨v, hv⟩ : ∃ v : NNReal, (v:ℝ) = w ⬝ᵥ A⁻¹ *ᵥ w/2 := ⟨⟨_, div_nonneg (hA.inv.posSemidef.dotProduct_mulVec_nonneg w) zero_le_two⟩, rfl⟩
  have M0 : MemLp (fun x : ℝ => x) 2 (gaussianReal (w ⬝ᵥ A⁻¹ *ᵥ b) v) := memLp_id_gaussianReal 2
  have M : MemLp (fun x : ℝ => x-c) 2 (gaussianReal (w ⬝ᵥ A⁻¹ *ᵥ b) v) := M0.sub (memLp_const c)
  refine (law hA b w v hv _ (by fun_prop) M.integrable_sq).cg (fun _ => rfl) (congrArg _ ?_)
  --> ⊢ w ⬝ᵥ A⁻¹ *ᵥ w / 2 + (w ⬝ᵥ A⁻¹ *ᵥ b - c) ^ 2 = ∫ (y : ℝ), (y - c) ^ 2 ∂gaussianReal (w ⬝ᵥ A⁻¹ *ᵥ b) v
  have := variance_eq_sub M
  --> this : Var[fun x => x - c; gaussianReal (w ⬝ᵥ A⁻¹ *ᵥ b) v] = ∫ (x : ℝ), ((fun x => x - c) ^ 2) x ∂gaussianReal (w ⬝ᵥ A⁻¹ *ᵥ b) v - (∫ (x : ℝ), x - c ∂gaussianReal (w ⬝ᵥ A⁻¹ *ᵥ b) v) ^ 2
  rw [variance_sub_const M0.1, integral_sub (M0.integrable (by simp)) (integrable_const c)] at this; simp at this; /-> this : ↑v = ∫ (x : ℝ), (x - c) ^ 2 ∂gaussianReal (w ⬝ᵥ A⁻¹ *ᵥ b) v - (w ⬝ᵥ A⁻¹ *ᵥ b - c) ^ 2 -/ linarith
lemma llH (b w u : V4) (c d : ℝ) : HI (fun x => g4 A b x*((w ⬝ᵥ x-c)*(u ⬝ᵥ x-d))) (Z4 A b*(w ⬝ᵥ A⁻¹ *ᵥ u/2+(w ⬝ᵥ A⁻¹ *ᵥ b-c)*(u ⬝ᵥ A⁻¹ *ᵥ b-d))) :=
  ((((sqH hA b (w+u) (c+d)).sub (sqH hA b w c)).sub (sqH hA b u d)).mul (1/2)).cg (fun x => by rw [add_dotProduct]; ring) (by simp only [mulVec_add, add_dotProduct, dotProduct_add, msy hA.inv u w]; /-> ⊢ Z4 A b * (w ⬝ᵥ A⁻¹ *ᵥ u / 2 + (w ⬝ᵥ A⁻¹ *ᵥ b - c) * (u ⬝ᵥ A⁻¹ *ᵥ b - d)) = 1 / 2 * (Z4 A b * ((w ⬝ᵥ A⁻¹ *ᵥ w + w ⬝ᵥ A⁻¹ *ᵥ u + (w ⬝ᵥ A⁻¹ *ᵥ u + u ⬝ᵥ A⁻¹ *ᵥ u)) / 2 + (w ⬝ᵥ A⁻¹ *ᵥ b + u ⬝ᵥ A⁻¹ *ᵥ b - (c + d)) ^ 2) - Z4 A b * (w ⬝ᵥ A⁻¹ *ᵥ w / 2 + (w ⬝ᵥ A⁻¹ *ᵥ b - c) ^ 2) - Z4 A b * (u ⬝ᵥ A⁻¹ *ᵥ u / 2 + (u ⬝ᵥ A⁻¹ *ᵥ b - d) ^ 2)) -/ ring)
lemma exH (b w : V4) (c s β : ℝ) (e : β = w ⬝ᵥ A⁻¹ *ᵥ w) (p : 0 < β) : HI (fun x => g4 A b x*exp (-s^2*(w ⬝ᵥ x-c)^2)) (Z4 A b*(exp (-(s^2/(1+β*s^2))*(w ⬝ᵥ A⁻¹ *ᵥ b-c)^2)/√(1+β*s^2))) := by
  obtain ⟨v, hv⟩ : ∃ v : NNReal, (v:ℝ) = β/2 := ⟨⟨β/2, by positivity⟩, rfl⟩
  refine (law hA b w v (e ▸ hv) (fun y => exp (-s^2*(y-c)^2)) (by fun_prop) (.of_bound (by fun_prop) 1 (.of_forall fun x => by simp; positivity))).cg (fun _ => rfl) (congrArg _ ?_)
  --> ⊢ … / √(1 + β * s ^ 2) = ∫ (y : ℝ), rexp (-s ^ 2 * (y - c) ^ 2) ∂gaussianReal (w ⬝ᵥ A⁻¹ *ᵥ b) v
  generalize w ⬝ᵥ A⁻¹ *ᵥ b = u
  --> u : ℝ
  --> ⊢ rexp (-(s ^ 2 / (1 + β * s ^ 2)) * (u - c) ^ 2) / √(1 + β * s ^ 2) = ∫ (y : ℝ), rexp (-s ^ 2 * (y - c) ^ 2) ∂gaussianReal u v
  rw [integral_gaussianReal_eq_integral_smul (by rintro rfl; simp at hv; /-> hv : 0 = β / 2  ⊢ False -/ linarith)]
  --> ⊢ … = ∫ (x : ℝ), gaussianPDFReal u v x • rexp (-s ^ 2 * (x - c) ^ 2)
  refine (((G2H 0 0 u c (a := 1/β) (b := s^2) (by positivity)).mul (√(π*β))⁻¹).cg (fun x => ?_) ?_).2.symm
  --> x : ℝ
  --> ⊢ … = (√(π * β))⁻¹ * ((x - 0) ^ 0 * (rexp (-(1 / β) * (x - u) ^ 2) * rexp (-s ^ 2 * (x - c) ^ 2)))
  · simp only [gaussianPDFReal, hv, smul_eq_mul]; /-> ⊢ (√(2 * π * (β / 2)))⁻¹ * rexp (-(x - u) ^ 2 / (2 * (β / 2))) * rexp (-s ^ 2 * (x - c) ^ 2) = … -/ ring_nf
  --> ⊢ rexp (-(s ^ 2 / (1 + β * s ^ 2)) * (u - c) ^ 2) / √(1 + β * s ^ 2) = (√(π * β))⁻¹ * G2 0 0 (1 / β) u (s ^ 2) c
  · rw [G2, G1, mr, if_pos rfl, show 1/β*s^2/(1/β+s^2) = s^2/(1+β*s^2) by field_simp, show π/(1/β+s^2) = π*β/(1+β*s^2) by field_simp, sqrt_div (by positivity)]; /-> ⊢ … = (√(π * β))⁻¹ * (rexp (-(s ^ 2 / (1 + β * s ^ 2)) * (u - c) ^ 2) * (√(π * β) / √(1 + β * s ^ 2) * 1)) -/ field_simp
end
def tp : Cf ≃L[ℝ] (Fin 3 → V4) := LinearEquiv.toContinuousLinearEquiv ⟨⟨⟨fun x k i => x i k, fun _ _ => rfl⟩, fun _ _ => rfl⟩, fun y i => .toLp 2 fun k => y k i, fun _ => rfl, fun _ => rfl⟩
@[simp] lemma tpa (x k i) : tp x k i = x i k := rfl
lemma extp : ∃ c > 0, ∀ f v, HI f v → HI (fun x => f (tp x)) (c*v) := by
  have : (volume : Measure (Fin 3 → V4)).IsAddHaarMeasure := by rw [volume_pi]; /-> ⊢ (Measure.pi fun x => ℙ).IsAddHaarMeasure -/ exact Measure.pi.isAddHaarMeasure _
  have := tp.isAddHaarMeasure_map volume
  --> this : (Measure.map ⇑tp ℙ).IsAddHaarMeasure
  have e := Measure.isAddLeftInvariant_eq_smul (Measure.map tp volume) volume
  --> e : Measure.map ⇑tp ℙ = (Measure.map ⇑tp ℙ).addHaarScalarFactor ℙ • ℙ
  have p := Measure.addHaarScalarFactor_pos_of_isAddHaarMeasure (Measure.map tp volume) volume
  --> p : 0 < (Measure.map ⇑tp ℙ).addHaarScalarFactor ℙ
  generalize Measure.addHaarScalarFactor (Measure.map tp volume) volume = c at *
  --> c : NNReal;  e : Measure.map ⇑tp ℙ = c • ℙ;  p : 0 < c
  have me : MeasurableEmbedding tp := tp.toHomeomorph.measurableEmbedding
  exact ⟨c, p, fun f v h => ⟨me.integrable_map_iff.1 (by rw [e]; exact h.1.smul_measure_nnreal), by rw [← me.integral_map, e, integral_smul_nnreal_measure, h.2]; /-> f : (Fin 3 → V4) → ℝ;  v : ℝ;  h : HI f v  ⊢ c • v = ↑c * v -/ rfl⟩⟩
def bk (b : V4) (k : Fin 3) : V4 := if k = 2 then b else 0
def gs (A : Mx) (b : V4) (x : Cf) := ∏ k, g4 A (bk b k) (tp x k)
def ZG (A : Mx) (b : V4) := extp.choose*∏ k, Z4 A (bk b k)
lemma gsp (A b x) : 0 < gs A b x := by unfold gs g4; /-> ⊢ 0 < ∏ k, rexp (-(tp x k ⬝ᵥ A *ᵥ tp x k) + 2 * bk b k ⬝ᵥ tp x k) -/ positivity
lemma gsD (A b) : ContDiff ℝ (⊤:ℕ∞) (gs A b) := by unfold gs; simp only [g4, dotProduct, mulVec, tpa, Fin.prod_univ_three]; /-> ⊢ ContDiff ℝ ↑⊤ fun x => rexp (-∑ i, (x i).ofLp 0 * ∑ i_1, A i i_1 * (x i_1).ofLp 0 + 2 * ∑ i, bk b 0 i * (x i).ofLp 0) * rexp (-∑ i, (x i).ofLp 1 * ∑ i_1, A i i_1 * (x i_1).ofLp 1 + 2 * ∑ i, bk b 1 i * (x i).ofLp 1) * rexp (-∑ i, (x i).ofLp 2 * ∑ i_1, A i i_1 * (x i_1).ofLp 2 + 2 * ∑ i, bk b 2 i * (x i).ofLp 2) -/ fun_prop
lemma gsH {A b} {f : Fin 3 → V4 → ℝ} {v : Fin 3 → ℝ} (h : ∀ k, HI (fun x => g4 A (bk b k) x*f k x) (Z4 A (bk b k)*v k)) : HI (fun x => gs A b x*∏ k, f k (tp x k)) (ZG A b*∏ k, v k) :=
  (extp.choose_spec.2 _ _ (HI.pi h)).cg (fun x => by rw [prod_mul_distrib, gs]) (by rw [prod_mul_distrib, ZG, mul_assoc])
lemma boysI {β : ℝ} (p : 0 < β) (d : ℝ) : ∫ s in Set.Ioi (0:ℝ), exp (-(s^2/(1+β*s^2))*d^2)/√(1+β*s^2)^3 = boys 0 (d^2/β)/√β := by
  obtain ⟨r, r0, rfl⟩ : ∃ r > 0, β = r^2 := ⟨√β, by positivity, (sq_sqrt p.le).symm⟩
  --> ⊢ ∫ (s : ℝ) in Set.Ioi 0, rexp (-(s ^ 2 / (1 + r ^ 2 * s ^ 2)) * d ^ 2) / √(1 + r ^ 2 * s ^ 2) ^ 3 = boys 0 (d ^ 2 / r ^ 2) / √(r ^ 2)
  have im : (fun s => sin (arctan (r*s))) '' Set.Ioi 0 = Set.Ioo 0 1 := by
    ext t; constructor
    --> t : ℝ  ⊢ t ∈ (fun s => sin (arctan (r * s))) '' Set.Ioi 0 → t ∈ Set.Ioo 0 1
    · rintro ⟨s, (h : 0 < s), rfl⟩; simp only [sin_arctan]
      --> s : ℝ;  h : 0 < s  ⊢ r * s / √(1 + (r * s) ^ 2) ∈ Set.Ioo 0 1
      exact ⟨by positivity, (div_lt_one (by positivity)).2 (lt_sqrt_of_sq_lt (by linarith))⟩
    --> t : ℝ  ⊢ t ∈ Set.Ioo 0 1 → t ∈ (fun s => sin (arctan (r * s))) '' Set.Ioi 0
    · rintro ⟨a, b⟩
      --> a : 0 < t;  b : t < 1
      exact ⟨tan (arcsin t)/r, div_pos (tan_pos_of_pos_of_lt_pi_div_two (arcsin_pos.2 a) (arcsin_lt_pi_div_two.2 b)) r0, by
        --> ⊢ (fun s => sin (arctan (r * s))) (tan (arcsin t) / r) = t
        dsimp; /-> ⊢ sin (arctan (r * (tan (arcsin t) / r))) = t -/ rw [mul_div_cancel₀ _ r0.ne', arctan_tan (neg_pi_div_two_lt_arcsin.2 (by linarith)) (arcsin_lt_pi_div_two.2 b), sin_arcsin (by linarith) b.le]⟩
  rw [boys, intervalIntegral.integral_of_le zero_le_one, integral_Ioc_eq_integral_Ioo, ← im, integral_image_eq_integral_abs_deriv_smul measurableSet_Ioi
    (fun s _ => ((hasDerivAt_id' s).const_mul r).arctan.sin.hasDerivWithinAt) (fun a _ b _ h => mul_left_cancel₀ r0.ne' (sin_arctan_strictMono.injective h)), ← integral_div, sqrt_sq r0.le]
  --> ⊢ … = ∫ (a : ℝ) in Set.Ioi 0, |cos (arctan (r * a)) * (1 / (1 + (r * a) ^ 2) * (r * 1))| • (sin (arctan (r * a)) ^ (2 * 0) * rexp (-(d ^ 2 / r ^ 2) * sin (arctan (r * a)) ^ 2)) / r
  congr 1; ext s
  --> s : ℝ
  --> ⊢ … = |cos (arctan (r * s)) * (1 / (1 + (r * s) ^ 2) * (r * 1))| • (sin (arctan (r * s)) ^ (2 * 0) * rexp (-(d ^ 2 / r ^ 2) * sin (arctan (r * s)) ^ 2)) / r
  rw [sin_arctan, cos_arctan, abs_of_pos (by positivity), pow_succ _ 2]
  --> ⊢ … / (√(1 + r ^ 2 * s ^ 2) ^ 2 * √(1 + r ^ 2 * s ^ 2)) = (1 / √(1 + (r * s) ^ 2) * (1 / (1 + (r * s) ^ 2) * (r * 1))) • ((r * s / √(1 + (r * s) ^ 2)) ^ (2 * 0) * rexp (-(d ^ 2 / r ^ 2) * (r * s / √(1 + (r * s) ^ 2)) ^ 2)) / r
  simp only [div_pow, mul_pow, sq_sqrt (by positivity : 0 ≤ 1+r^2*s^2), smul_eq_mul, mul_zero, pow_zero]; /-> ⊢ … / ((1 + r ^ 2 * s ^ 2) * √(1 + r ^ 2 * s ^ 2)) = 1 / √(1 + r ^ 2 * s ^ 2) * (1 / (1 + r ^ 2 * s ^ 2) * (r * 1)) * (1 * rexp (-(d ^ 2 / r ^ 2) * (r ^ 2 * s ^ 2 / (1 + r ^ 2 * s ^ 2)))) / r -/ field_simp
lemma coH {A : Mx} (hA : A.PosDef) (b w : V4) (c : ℝ) (w0 : w ≠ 0) (r : Cf → E3) (rc : Continuous r) (hr : ∀ x k, r x k = w ⬝ᵥ tp x k-if k = 2 then c else 0) :
    HI (fun x => gs A b x/‖r x‖) (ZG A b*coul (w ⬝ᵥ A⁻¹ *ᵥ w) (w ⬝ᵥ A⁻¹ *ᵥ b-c)) := by
  have p : 0 < w ⬝ᵥ A⁻¹ *ᵥ w := hA.inv.dotProduct_mulVec_pos w0
  generalize e : w ⬝ᵥ A⁻¹ *ᵥ w = β at *
  --> β : ℝ;  e : w ⬝ᵥ A⁻¹ *ᵥ w = β;  p : 0 < β
  --> ⊢ HI (fun x => gs A b x / ‖r x‖) (ZG A b * coul β (w ⬝ᵥ A⁻¹ *ᵥ b - c))
  have H : ∀ s : ℝ, HI (fun x => gs A b x*exp (-‖r x‖^2*s^2)) (ZG A b*(exp (-(s^2/(1+β*s^2))*(w ⬝ᵥ A⁻¹ *ᵥ b-c)^2)/√(1+β*s^2)^3)) := fun s =>
    (gsH fun k => exH hA (bk b k) w (if k = 2 then c else 0) s β e.symm p).cg (fun x => by rw [← exp_sum, nsq]; simp only [← hr, Fin.sum_univ_three]; congr 2; ring) (by simp only [Fin.prod_univ_three, bk, Fin.reduceEq, if_true, if_false, mulVec_zero, dotProduct_zero]; ring_nf; /-> s : ℝ  ⊢ ZG A b * rexp (s ^ 2 * (1 + s ^ 2 * β)⁻¹ * w ⬝ᵥ A⁻¹ *ᵥ b * c * 2 - s ^ 2 * (1 + s ^ 2 * β)⁻¹ * (w ⬝ᵥ A⁻¹ *ᵥ b) ^ 2 - s ^ 2 * (1 + s ^ 2 * β)⁻¹ * c ^ 2) * (√(1 + s ^ 2 * β))⁻¹ ^ 3 = ZG A b * rexp (s ^ 2 * (1 + s ^ 2 * β)⁻¹ * w ⬝ᵥ A⁻¹ *ᵥ b * c * 2 - s ^ 2 * (1 + s ^ 2 * β)⁻¹ * (w ⬝ᵥ A⁻¹ *ᵥ b) ^ 2 - s ^ 2 * (1 + s ^ 2 * β)⁻¹ * c ^ 2) * (√(1 + s ^ 2 * β))⁻¹ ^ 3 * rexp 0 ^ 2 -/ simp)
  have B := boysI p (w ⬝ᵥ A⁻¹ *ᵥ b-c)
  --> B : ∫ (s : ℝ) in Set.Ioi 0, rexp (-(s ^ 2 / (1 + β * s ^ 2)) * (w ⬝ᵥ A⁻¹ *ᵥ b - c) ^ 2) / √(1 + β * s ^ 2) ^ 3 = boys 0 ((w ⬝ᵥ A⁻¹ *ᵥ b - c) ^ 2 / β) / √β
  have bp : ∀ x, 0 < boys 0 x := fun x => intervalIntegral.intervalIntegral_pos_of_pos (Continuous.intervalIntegrable (by fun_prop) _ _) (fun t => by simp [exp_pos]) one_pos
  have gc := (gsD A b).continuous
  --> gc : Continuous (gs A b)
  have I : Integrable (fun q : ℝ×Cf => gs A b q.2*exp (-‖r q.2‖^2*q.1^2)) ((volume.restrict (Set.Ioi 0)).prod volume) := by
    refine (integrable_prod_iff (Continuous.aestronglyMeasurable (by fun_prop))).2 ⟨.of_forall fun s => (H s).1, ?_⟩
    --> ⊢ Integrable (fun x => ∫ (y : Cf), ‖gs A b (x, y).2 * rexp (-‖r (x, y).2‖ ^ 2 * (x, y).1 ^ 2)‖) (ℙ.restrict (Set.Ioi 0))
    simp only [norm_mul, Real.norm_eq_abs, abs_exp, abs_of_pos (gsp ..), (H _).2]
    --> ⊢ Integrable (fun x => ZG A b * (rexp (-(x ^ 2 / (1 + β * x ^ 2)) * (w ⬝ᵥ A⁻¹ *ᵥ b - c) ^ 2) / √(1 + β * x ^ 2) ^ 3)) (ℙ.restrict (Set.Ioi 0))
    exact .const_mul (.of_integral_ne_zero (by rw [B]; exact (div_pos (bp _) (by positivity)).ne')) _
  refine (HI.mul ⟨I.integral_prod_right, (integral_prod_symm _ I).symm.trans (integral_prod _ I)⟩ (2/√π)).cg (fun x => ?_) ?_
  --> x : Cf
  --> ⊢ gs A b x / ‖r x‖ = 2 / √π * ∫ (x_1 : ℝ) in Set.Ioi 0, gs A b (x_1, x).2 * rexp (-‖r (x_1, x).2‖ ^ 2 * (x_1, x).1 ^ 2)
  · simp only [integral_const_mul, integral_gaussian_Ioi, sqrt_div pi_pos.le, sqrt_sq (norm_nonneg _)]; /-> ⊢ gs A b x / ‖r x‖ = 2 / √π * (gs A b x * (√π / ‖r x‖ / 2)) -/ field_simp
  --> ⊢ ZG A b * coul β (w ⬝ᵥ A⁻¹ *ᵥ b - c) = 2 / √π * ∫ (x : ℝ) in Set.Ioi 0, ∫ (y : Cf), gs A b (x, y).2 * rexp (-‖r (x, y).2‖ ^ 2 * (x, y).1 ^ 2)
  · simp only [(H _).2, integral_const_mul, B, coul, sqrt_mul pi_pos.le]; /-> ⊢ ZG A b * (2 / (√π * √β) * boys 0 ((w ⬝ᵥ A⁻¹ *ᵥ b - c) ^ 2 / β)) = 2 / √π * (ZG A b * (boys 0 ((w ⬝ᵥ A⁻¹ *ᵥ b - c) ^ 2 / β) / √β)) -/ ring
lemma coN {A : Mx} (hA : A.PosDef) (b : V4) (i c) : HI (fun x => gs A b x/‖x i-nuc c‖) (ZG A b*coul (A⁻¹ i i) ((A⁻¹ *ᵥ b) i-(cen c-0.63))) := by
  simpa using coH hA b (Pi.single i 1) (cen c-0.63) (by simp) (fun x => x i-nuc c) (by fun_prop) fun x k => by fin_cases k <;> simp [nuc]
lemma coE {A : Mx} (hA : A.PosDef) (b : V4) {i j} (h : i ≠ j) : HI (fun x => gs A b x/‖x i-x j‖) (ZG A b*coul (A⁻¹ i i-A⁻¹ i j-A⁻¹ j i+A⁻¹ j j) ((A⁻¹ *ᵥ b) i-(A⁻¹ *ᵥ b) j)) :=
  (coH hA b (Pi.single i 1-Pi.single j 1) 0 (fun e => by simpa [h] using congrFun e i) (fun x => x i-x j) (by fun_prop) (by simp)).cg (fun _ => rfl) (by congr 2 <;> simp [mulVec_sub]; /-> ⊢ A⁻¹ i i - A⁻¹ i j - A⁻¹ j i + A⁻¹ j j = A⁻¹ i i - A⁻¹ j i - (A⁻¹ i j - A⁻¹ j j) -/ ring)
lemma intG {ψ r : Cf → ℝ} (h : CC ψ) (I : Integrable fun x => gs 1 0 x/r x) : Integrable fun x => ψ x^2/r x := by
  have c := ((h.1.div (gsD 1 0).continuous fun x => (gsp ..).ne').mul h.1)
  --> c : Continuous (ψ / gs 1 0 * ψ)
  obtain ⟨C, hC⟩ := c.bounded_above_of_compact_support h.2.mul_left
  --> C : ℝ;  hC : ∀ (x : Cf), ‖(ψ / gs 1 0 * ψ) x‖ ≤ C
  exact (I.bdd_mul c.aestronglyMeasurable (.of_forall hC)).congr (.of_forall fun x => by have := gsp 1 0 x; dsimp; /-> x : Cf;  this : 0 < gs 1 0 x  ⊢ ψ x / gs 1 0 x * ψ x * (gs 1 0 x / r x) = ψ x ^ 2 / r x -/ field_simp)
lemma intN {ψ : Cf → ℝ} (h : CC ψ) (i c) : Integrable fun x : Cf => ψ x^2/‖x i-nuc c‖ := intG h (coN .one 0 i c).1
lemma intE {ψ : Cf → ℝ} (h : CC ψ) {i j} (k : i ≠ j) : Integrable fun x : Cf => ψ x^2/‖x i-x j‖ := intG h (coE .one 0 k).1
def Vp (x : Cf) := ∑ i, ((∑ j, if j < i then 1/‖x i-x j‖ else 0)-7/‖x i-nuc 0‖-3/‖x i-nuc 1‖)+10
lemma pote : (molecule 4 2 nuclei).potential = Vp := by
  have a : nuclei = [(7,nuc 0),(3,nuc 1)] := by norm_num [nuclei, nuc, cen]
  have b : ‖nuc 0-nuc 1‖ = 2.1 := by rw [← sq_eq_sq₀ (norm_nonneg _) (by norm_num), nucs]; /-> ⊢ (nuc 0).ofLp 0 ^ 2 + (nuc 0).ofLp 1 ^ 2 + ((nuc 0).ofLp 2 + 0.63 - cen 1) ^ 2 = 2.1 ^ 2 -/ simp [nuc, cen]
  ext x; simp only [molecule, Vp, a, coulomb]; congr 1
  --> x : Fin 4 → Space
  --> ⊢ ∑ x_1, (∑ j < x_1, 1 / ‖x x_1 - x j‖ - (List.map (fun n => n.1 / ‖x x_1 - n.2‖) [(7, nuc 0), (3, nuc 1)]).sum) = ∑ i, ((∑ j, if j < i then 1 / ‖x i - x j‖ else 0) - 7 / ‖x i - nuc 0‖ - 3 / ‖x i - nuc 1‖)
  · refine sum_congr rfl fun i _ => ?_; rw [← sum_filter, filter_gt_eq_Iio]; /-> i : Fin 4;  x✝ : i ∈ univ  ⊢ ∑ j < i, 1 / ‖x i - x j‖ - (List.map (fun n => n.1 / ‖x i - n.2‖) [(7, nuc 0), (3, nuc 1)]).sum = ∑ a < i, 1 / ‖x i - x a‖ - 7 / ‖x i - nuc 0‖ - 3 / ‖x i - nuc 1‖ -/ simp [div_eq_mul_inv, sub_sub]
  --> x : Fin 4 → Space  ⊢ nuclearRepulsion [(7, nuc 0), (3, nuc 1)] = 10
  · norm_num [nuclearRepulsion, b]
lemma pdL {ψ : Cf → ℝ} (h : ContDiff ℝ (⊤:ℕ∞) ψ) (i : Fin 4) (k : Fin 3) (x : Cf) : HasDerivAt (fun t : ℝ => ψ (x+t • (Pi.single i (EuclideanSpace.single k 1) : Cf))) (pd ψ i k x) 0 :=
  (h.differentiable (by simp) x).hasFDerivAt.hasLineDerivAt _
lemma pdg {A : Mx} (hA : A.PosDef) (b i k x) : pd (gs A b) i k x = -2*gs A b x*(A i ⬝ᵥ tp x k-bk b k i) := by
  have e : ∀ t : ℝ, gs A b (x+t • (Pi.single i (EuclideanSpace.single k 1) : Cf)) = gs A b x*exp (-2*(A i ⬝ᵥ tp x k-bk b k i)*t-A i i*t^2) := fun t => by
    --> t : ℝ
    --> ⊢ gs A b (x + t • Pi.single i (EuclideanSpace.single k 1)) = gs A b x * rexp (-2 * (A i ⬝ᵥ tp x k - bk b k i) * t - A i i * t ^ 2)
    have : ∀ l, g4 A (bk b l) (tp (x+t • (Pi.single i (EuclideanSpace.single k 1) : Cf)) l) = g4 A (bk b l) (tp x l)*if l = k then exp (-2*(A i ⬝ᵥ tp x k-bk b k i)*t-A i i*t^2) else 1 := fun l => by
      --> l : Fin 3  ⊢ g4 A (bk b l) (tp … l) = g4 A (bk b l) (tp x l) * if l = k then … else 1
      split_ifs with h
      --> h : l = k  ⊢ … = g4 A (bk b l) (tp x l) * …
      · subst h; rw [show tp (x+t • (Pi.single i (EuclideanSpace.single l 1) : Cf)) l = tp x l+t • (Pi.single i 1 : V4) by ext j; by_cases e : j = i <;> simp [e], g4, g4, ← exp_add]
        --> ⊢ rexp (-((tp x l + t • Pi.single i 1) ⬝ᵥ A *ᵥ (tp x l + t • Pi.single i 1)) + 2 * bk b l ⬝ᵥ (tp x l + t • Pi.single i 1)) = rexp (-(tp x l ⬝ᵥ A *ᵥ tp x l) + 2 * bk b l ⬝ᵥ tp x l + (-2 * (A i ⬝ᵥ tp x l - bk b l i) * t - A i i * t ^ 2))
        congr 1; simp only [mulVec_add, mulVec_smul, add_dotProduct, dotProduct_add, smul_dotProduct, dotProduct_smul, smul_eq_mul, msy hA (tp x l) (Pi.single i 1), single_dotProduct, dotProduct_single, mulVec]; /-> ⊢ -(tp x l ⬝ᵥ A *ᵥ tp x l + t * (1 * (fun j => A i j) ⬝ᵥ tp x l) + t * (1 * (fun j => A i j) ⬝ᵥ tp x l + t * (1 * (A i i * 1)))) + 2 * (bk b l ⬝ᵥ tp x l + t * (bk b l i * 1)) = … + … -/ ring
      --> h : ¬l = k
      --> ⊢ g4 A (bk b l) (tp (x + t • Pi.single i (EuclideanSpace.single k 1)) l) = g4 A (bk b l) (tp x l) * 1
      · rw [mul_one]; congr 1; ext j; /-> j : Fin 4  ⊢ tp (x + t • Pi.single i (EuclideanSpace.single k 1)) l j = tp x l j -/ by_cases e : j = i <;> simp [e, h]
    simp only [gs, this, prod_mul_distrib]; /-> ⊢ ((∏ x_1, g4 A (bk b x_1) (tp x x_1)) * ∏ x_1, if x_1 = k then … else 1) = (∏ x_1, g4 A (bk b x_1) (tp x x_1)) * rexp (-2 * (A i ⬝ᵥ tp x k - bk b k i) * t - A i i * t ^ 2) -/ simp
  refine (pdL (gsD A b) i k x).unique ?_; simp only [e]
  --> ⊢ HasDerivAt (fun t => gs A b x * rexp (-2 * (A i ⬝ᵥ tp x k - bk b k i) * t - A i i * t ^ 2)) (-2 * gs A b x * (A i ⬝ᵥ tp x k - bk b k i)) 0
  exact ((((hasDerivAt_id' (0:ℝ)).const_mul _).sub ((hasDerivAt_pow 2 (0:ℝ)).const_mul _)).exp.const_mul _).congr_deriv (by simp; /-> ⊢ gs A b x * (2 * (A i ⬝ᵥ tp x k - bk b k i)) = 2 * gs A b x * (A i ⬝ᵥ tp x k - bk b k i) -/ ring)
def Am (n : ℕ) : Mx := .of fun a b => tA n a b
def bm (n : ℕ) : V4 := fun a => tb n a
def gt (n : ℕ) := gs (Am n) (bm n)
lemma Amp (F : Facts) {n} (h : n ∈ range (4*nE)) : (Am n).PosDef := by
  obtain ⟨a, b⟩ := F.2.2.2.2.2.2.2.2.2.2.2.2.2.2.2.2.2.2.2.2.1 n (mem_range.1 h)
  --> a : ∀ a < 4, ∀ b < 4, tA n a b = tA n b a;  b : psd 4 fun a b => tA n a b - if a = b then 1e-8 else 0
  refine .of_dotProduct_mulVec_pos (by ext i j; exact a j j.2 i i.2) fun x x0 => ?_
  --> x : Fin 4 → ℝ;  x0 : x ≠ 0  ⊢ 0 < star x ⬝ᵥ Am n *ᵥ x
  obtain ⟨y, rfl⟩ := fext x
  --> y : ℕ → ℝ;  x0 : (fun i => y ↑i) ≠ 0  ⊢ 0 < (star fun i => y ↑i) ⬝ᵥ Am n *ᵥ fun i => y ↑i
  have := psd_sub b y; rw [diagq] at this
  --> this : ∑ i ∈ range 4, 1e-8 * y i ^ 2 ≤ ∑ i ∈ range 4, ∑ j ∈ range 4, y i * tA n i j * y j
  obtain ⟨i, hi⟩ := Function.ne_iff.1 x0; have hi : y i ≠ 0 := hi
  --> i : Fin 4
  refine (lt_of_lt_of_le (sum_pos' (fun _ _ => by positivity) ⟨i.1, mem_range.2 i.2, by positivity⟩) this).trans_eq ?_
  --> ⊢ ∑ i ∈ range 4, ∑ j ∈ range 4, y i * tA n i j * y j = (star fun i => y ↑i) ⬝ᵥ Am n *ᵥ fun i => y ↑i
  simp [sum_range, dotProduct, mulVec, Am, mul_sum, mul_assoc]
lemma gtm (n p x) : gt n x*gt p x = gs (Am n+Am p) (bm n+bm p) x := by
  simp only [gt, gs, ← prod_mul_distrib, g4, ← exp_add]; congr! 2; unfold bk; /-> x✝ : Fin 3;  a✝ : x✝ ∈ univ  ⊢ -(tp x x✝ ⬝ᵥ Am n *ᵥ tp x x✝) + 2 * (if x✝ = 2 then bm n else 0) ⬝ᵥ tp x x✝ + (-(tp x x✝ ⬝ᵥ Am p *ᵥ tp x x✝) + 2 * (if x✝ = 2 then bm p else 0) ⬝ᵥ tp x x✝) = -(tp x x✝ ⬝ᵥ (Am n + Am p) *ᵥ tp x x✝) + 2 * (if x✝ = 2 then bm n + bm p else 0) ⬝ᵥ tp x x✝ -/ split_ifs <;> simp [add_mulVec] <;> ring
def kv (n p : ℕ) (i : Fin 4) (k : Fin 3) := 4*(Am n i ⬝ᵥ (Am n+Am p)⁻¹ *ᵥ Am p i/2+(Am n i ⬝ᵥ (Am n+Am p)⁻¹ *ᵥ bk (bm n+bm p) k-bk (bm n) k i)*(Am p i ⬝ᵥ (Am n+Am p)⁻¹ *ᵥ bk (bm n+bm p) k-bk (bm p) k i))
def vv (B : Mx) (u : V4) := ∑ i, ((∑ j, if j < i then coul (B i i-B i j-B j i+B j j) (u i-u j) else 0)-7*coul (B i i) (u i+0.63)-3*coul (B i i) (u i-1.47))+10
lemma ggs (F : Facts) {n p} (a : n ∈ range (4*nE)) (b : p ∈ range (4*nE)) : HI (fun x => gt n x*gt p x) (ZG (Am n+Am p) (bm n+bm p)) := by
  simpa [gtm] using gsH (b := bm n+bm p) (f := fun _ _ => 1) (v := fun _ => 1) fun k => by simpa using g4H ((Amp F a).add (Amp F b)) _
lemma ggk (F : Facts) {n p} (a : n ∈ range (4*nE)) (b : p ∈ range (4*nE)) (i k) : HI (fun x => pd (gt n) i k x*pd (gt p) i k x) (ZG (Am n+Am p) (bm n+bm p)*kv n p i k) := by
  have h := (Amp F a).add (Amp F b)
  --> h : (Am n + Am p).PosDef
  refine (gsH (A := Am n+Am p) (b := bm n+bm p) (f := fun l x => if l = k then 4*((Am n i ⬝ᵥ x-bk (bm n) k i)*(Am p i ⬝ᵥ x-bk (bm p) k i)) else 1) (v := fun l => if l = k then kv n p i k else 1) fun l => ?_).cg (fun x => ?_) (by simp)
  --> l : Fin 3
  --> ⊢ HI (fun x => g4 (Am n + Am p) (bk (bm n + bm p) l) x * if l = k then 4 * ((Am n i ⬝ᵥ x - bk (bm n) k i) * (Am p i ⬝ᵥ x - bk (bm p) k i)) else 1) (Z4 (Am n + Am p) (bk (bm n + bm p) l) * if l = k then kv n p i k else 1)
  · split_ifs with e
    --> e : l = k  ⊢ HI (fun x => … * (4 * …)) (… * kv n p i k)
    · subst e; /-> ⊢ HI (fun x => … * (4 * ((Am n i ⬝ᵥ x - bk (bm n) l i) * (Am p i ⬝ᵥ x - bk (bm p) l i)))) (… * kv n p i l) -/ exact ((llH h ..).mul 4).cg (fun x => mul_left_comm _ _ _) (mul_left_comm _ _ _)
    --> e : ¬l = k
    --> ⊢ HI (fun x => g4 (Am n + Am p) (bk (bm n + bm p) l) x * 1) (Z4 (Am n + Am p) (bk (bm n + bm p) l) * 1)
    · simpa using g4H h _
  --> x : Cf
  --> ⊢ pd (gt n) i k x * pd (gt p) i k x = gs (Am n + Am p) (bm n + bm p) x * ∏ k_1, if k_1 = k then 4 * ((Am n i ⬝ᵥ tp x k_1 - bk (bm n) k i) * (Am p i ⬝ᵥ tp x k_1 - bk (bm p) k i)) else 1
  · rw [← gtm]; simp [gt, pdg (Amp F a), pdg (Amp F b)]; /-> ⊢ 2 * gs (Am n) (bm n) x * (Am n i ⬝ᵥ tp x k - bk (bm n) k i) * (2 * gs (Am p) (bm p) x * (Am p i ⬝ᵥ tp x k - bk (bm p) k i)) = gs (Am n) (bm n) x * gs (Am p) (bm p) x * (4 * ((Am n i ⬝ᵥ tp x k - bk (bm n) k i) * (Am p i ⬝ᵥ tp x k - bk (bm p) k i))) -/ ring
lemma ggv (F : Facts) {n p} (a : n ∈ range (4*nE)) (b : p ∈ range (4*nE)) : HI (fun x => Vp x*(gt n x*gt p x)) (ZG (Am n+Am p) (bm n+bm p)*vv (Am n+Am p)⁻¹ ((Am n+Am p)⁻¹ *ᵥ (bm n+bm p))) := by
  have h := (Amp F a).add (Amp F b); have s := ggs F a b
  --> h : (Am n + Am p).PosDef;  s : HI (fun x => gt n x * gt p x) (ZG (Am n + Am p) (bm n + bm p))
  simp only [gtm] at s ⊢; generalize Am n+Am p = A, bm n+bm p = b at *
  --> A : Mx;  b : V4;  h : PosDef A;  s : HI (fun x => gs A b x) (ZG A b)
  --> ⊢ HI (fun x => Vp x * gs A b x) (ZG A b * vv A⁻¹ (A⁻¹ *ᵥ b))
  simp only [Vp, vv, add_mul, mul_add, sum_mul, mul_sum, sub_mul, mul_sub]
  --> ⊢ HI (fun x => ∑ x_1, (∑ i, (if i < x_1 then 1 / ‖x x_1 - x i‖ else 0) * gs A b x - 7 / ‖x x_1 - nuc 0‖ * gs A b x - 3 / ‖x x_1 - nuc 1‖ * gs A b x) + 10 * gs A b x) (∑ x, ((∑ i, ZG A b * if i < x then coul (A⁻¹ x x - A⁻¹ x i - A⁻¹ i x + A⁻¹ i i) ((A⁻¹ *ᵥ b) x - (A⁻¹ *ᵥ b) i) else 0) - ZG A b * (7 * coul (A⁻¹ x x) ((A⁻¹ *ᵥ b) x + 0.63)) - ZG A b * (3 * coul (A⁻¹ x x) ((A⁻¹ *ᵥ b) x - 1.47))) + ZG A b * 10)
  refine (HI.sum _ fun i _ => ((HI.sum _ fun j _ => ?_).sub (((coN h b i 0).mul 7).cg (fun _ => by ring) (by simp [cen]; ring))).sub (((coN h b i 1).mul 3).cg (fun _ => by ring) (by norm_num [cen]; ring))).add ((s.mul 10).cg (fun _ => rfl) (by ring))
  --> i : Fin 4;  x✝¹ : i ∈ univ;  j : Fin 4;  x✝ : j ∈ univ
  --> ⊢ HI (fun x => (if j < i then 1 / ‖x i - x j‖ else 0) * gs A b x) (ZG A b * if j < i then coul (A⁻¹ i i - A⁻¹ i j - A⁻¹ j i + A⁻¹ j j) ((A⁻¹ *ᵥ b) i - (A⁻¹ *ᵥ b) j) else 0)
  split_ifs with k; exact (coE h b k.ne').cg (fun _ => by ring) rfl; /-> k : ¬j < i  ⊢ HI (fun x => 0 * gs A b x) (ZG A b * 0) -/ simp [HI]
lemma hele (n p) : extp.choose*π^6*hel n p = ZG (Am n+Am p) (bm n+bm p)*(1/2*∑ i, ∑ k, kv n p i k+vv (Am n+Am p)⁻¹ ((Am n+Am p)⁻¹ *ᵥ (bm n+bm p))-EU) := by
  unfold hel; extract_lets A adj det B u
  --> A adj : ℕ → ℕ → ℝ;  det : ℝ;  B : ℕ → ℕ → ℝ;  u : ℕ → ℝ
  --> ⊢ extp.choose * π ^ 6 * (rexp (∑ a ∈ range 4, (tb n a + tb p a) * u a) / √det ^ 3 * (∑ i ∈ range 4, (3 * ∑ a ∈ range 4, tA n i a * ∑ b ∈ range 4, B a b * tA p i b + 2 * (∑ a ∈ range 4, tA n i a * u a - tb n i) * (∑ a ∈ range 4, tA p i a * u a - tb p i) + ∑ j ∈ range i, coul (B i i - B i j - B j i + B j j) (u i - u j) - 7 * coul (B i i) (u i + 0.63) - 3 * coul (B i i) (u i - 1.47)) + 10 - EU)) = …
  have e1 : ∀ i j : Fin 4, adj i j = (Am n+Am p).adjugate i j := fun i j => by
    --> i j : Fin 4  ⊢ adj ↑i ↑j = adjugate (Am n + Am p) i j
    have s : ∀ (i : Fin 4) (a : Fin 3), (i.succAbove a).1 = sk i a := by unfold sk; /-> ⊢ ∀ (i : Fin 4) (a : Fin 3), ↑(i.succAbove a) = if ↑a < ↑i then ↑a else ↑a + 1 -/ decide
    rw [show Am n+Am p = .of fun a b : Fin 4 => A a b from rfl, adjugate_fin_succ_eq_det_submatrix, det_fin_three]
    simp only [adj, submatrix_apply, of_apply, s, Fin.val_zero, Fin.val_one, Fin.val_two, neg_one_pow_eq_ite, Nat.even_iff]; ring
  have e2 : det = (Am n+Am p).det := by simp only [det, sum_range]; rw [det_eq_sum_mul_adjugate_row _ 0]; /-> ⊢ ∑ i, A 0 ↑i * adj (↑i) 0 = ∑ j, (Am n + Am p) 0 j * adjugate (Am n + Am p) j 0 -/ exact sum_congr rfl fun i _ => congrArg _ (e1 i 0)
  have e3 : ∀ i j : Fin 4, B i j = (Am n+Am p)⁻¹ i j := fun i j => by simp only [B, e1, e2, Matrix.inv_def]; simp; /-> i j : Fin 4  ⊢ adjugate (Am n + Am p) i j / Matrix.det (Am n + Am p) = (Matrix.det (Am n + Am p))⁻¹ * adjugate (Am n + Am p) i j -/ ring
  have e4 : ∀ i : Fin 4, u i = ((Am n+Am p)⁻¹ *ᵥ (bm n+bm p)) i := fun i => by simp only [u, sum_range, e3]; /-> i : Fin 4  ⊢ ∑ x, (Am n + Am p)⁻¹ i x * (tb n ↑x + tb p ↑x) = ((Am n + Am p)⁻¹ *ᵥ (bm n + bm p)) i -/ rfl
  have e5 : ∀ (i : Fin 4) (f : ℕ → ℝ), ∑ j ∈ range i, f j = ∑ j : Fin 4, if j < i then f j else 0 := fun i f => by fin_cases i <;> simp [Fin.sum_univ_four, sum_range_succ]
  clear_value u B det; simp only [sum_range (n := 4), e5, e2, e3, e4]
  rw [← mul_assoc]; congr 1
  --> ⊢ extp.choose * π ^ 6 * (rexp (∑ x, (tb n ↑x + tb p ↑x) * ((Am n + Am p)⁻¹ *ᵥ (bm n + bm p)) x) / √(Matrix.det (Am n + Am p)) ^ 3) = ZG (Am n + Am p) (bm n + bm p)
  · simp [ZG, Fin.prod_univ_three, bk, Z4, dotProduct, bm]; /-> ⊢ ⋯.choose * π ^ 6 * … = ⋯.choose * (π ^ 2 / √(Matrix.det (Am n + Am p)) * (π ^ 2 / √(Matrix.det (Am n + Am p))) * (π ^ 2 / √(Matrix.det (Am n + Am p)) * rexp (∑ x, (tb n ↑x + tb p ↑x) * ((Am n + Am p)⁻¹ *ᵥ (bm n + bm p)) x))) -/ ring
  rw [vv, ← add_assoc, mul_sum, ← sum_add_distrib]; congr 2; refine sum_congr rfl fun i _ => ?_
  --> i : Fin 4;  x✝ : i ∈ univ  ⊢ (long)
  simp only [Fin.sum_univ_three, kv, bk, Fin.reduceEq, if_true, if_false, mulVec_zero, dotProduct_zero, Pi.zero_apply]
  generalize (Am n+Am p)⁻¹ *ᵥ (bm n+bm p) = w; generalize (Am n+Am p)⁻¹ = M
  --> w : Fin 4 → ℝ;  M : Mx  ⊢ (long)
  simp only [dotProduct, mulVec, Am, bm, of_apply]; ring
def ed (ψ φ : Cf → ℝ) (x : Cf) := 1/2*∑ i, ∑ k, pd ψ i k x*pd φ i k x+Vp x*(ψ x*φ x)-EU*(ψ x*φ x)
def ps (x : Cf) := ∑ n ∈ range (4*nE), tc n*gt n x
lemma psD : ContDiff ℝ (⊤:ℕ∞) ps := ContDiff.sum fun n _ => contDiff_const.mul (gsD ..)
lemma pdp (i k x) : pd ps i k x = ∑ n ∈ range (4*nE), tc n*pd (gt n) i k x := (pdL psD i k x).unique (HasDerivAt.fun_sum fun n _ => (pdL (gsD ..) i k x).const_mul _)
lemma gsP (n p) (σ : Equiv.Perm (Fin 4)) (e : n/4 = p/4) (h : ∀ a : Fin 4, prm n a = prm p (σ a)) (x : Cf) : gt n (x ∘ σ) = gt p x := by
  simp only [gt, gs, g4]; refine prod_congr rfl fun k _ => ?_; congr 3
  --> k : Fin 3;  x✝ : k ∈ univ  ⊢ tp (x ∘ ⇑σ) k ⬝ᵥ Am n *ᵥ tp (x ∘ ⇑σ) k = tp x k ⬝ᵥ Am p *ᵥ tp x k
  · exact Fintype.sum_equiv σ _ _ fun a => congrArg _ (by simp only [mulVec, dotProduct]; /-> a : Fin 4  ⊢ ∑ x_1, Am n a x_1 * tp (x ∘ ⇑σ) k x_1 = ∑ x_1, Am p (σ a) x_1 * tp x k x_1 -/ exact Fintype.sum_equiv σ _ _ fun b => by simp [Am, tA, e, h])
  --> k : Fin 3;  x✝ : k ∈ univ  ⊢ bk (bm n) k ⬝ᵥ tp (x ∘ ⇑σ) k = bk (bm p) k ⬝ᵥ tp x k
  · exact Fintype.sum_equiv σ _ _ fun a => by unfold bk; /-> a : Fin 4  ⊢ (if k = 2 then bm n else 0) a * tp (x ∘ ⇑σ) k a = (if k = 2 then bm p else 0) (σ a) * tp x k (σ a) -/ split_ifs <;> simp [bm, tb, e, h]
def WW (n p : ℕ) := tc n*tc p*∫ x, ed (gt n) (gt p) x
lemma edP (σ : Equiv.Perm (Fin 4)) (hV : ∀ x : Cf, Vp (x ∘ σ) = Vp x) (f : ℕ → ℕ) (h : ∀ n, f n/4 = n/4 ∧ ((f n%4 = 0 ∨ f n%4 = 3) ↔ ¬(n%4 = 0 ∨ n%4 = 3))) (k : ∀ n (a : Fin 4), prm n a = prm (f n) (σ a)) (n p) : WW (f n) (f p) = WW n p := by
  have g := fun n => gsP n _ σ (h n).1.symm (k n)
  --> g : ∀ (n : ℕ) (x : Cf), gt n (x ∘ ⇑σ) = gt (f n) x
  have t : ∀ n, tc (f n) = -tc n := fun n => by simp only [tc, h n, ite_not]; /-> ⊢ (if n % 4 = 0 ∨ n % 4 = 3 then -1 else 1) * ec (n / 4) * rexp (ee (n / 4)) = -((if n % 4 = 0 ∨ n % 4 = 3 then 1 else -1) * ec (n / 4) * rexp (ee (n / 4))) -/ split_ifs <;> ring
  have d : ∀ n i k (x : Cf), pd (gt n) i k (x ∘ σ) = pd (gt (f n)) (σ i) k x := fun n i k x => (pdL (ψ := gt n) (gsD ..) i k _).unique ((pdL (ψ := gt (f n)) (gsD ..) (σ i) k x).congr_of_eventuallyEq (.of_forall fun t => by
    --> i : Fin 4;  k : Fin 3;  x : Cf;  t : ℝ
    --> ⊢ (fun t => gt n (x ∘ ⇑σ + t • Pi.single i (EuclideanSpace.single k 1))) t = (fun t => gt (f n) (x + t • Pi.single (σ i) (EuclideanSpace.single k 1))) t
    beta_reduce; rw [← g n]; refine congrArg _ (funext fun j => ?_); /-> j : Fin 4  ⊢ … j = (… ∘ ⇑σ) j -/ simp [Pi.single_apply]))
  rw [WW, WW, t, t, neg_mul_neg, ← (volume_measurePreserving_piCongrLeft (fun _ => E3) σ).symm.integral_comp' (ed (gt n) (gt p))]
  --> ⊢ tc n * tc p * ∫ (x : Cf), ed (gt (f n)) (gt (f p)) x = tc n * tc p * ∫ (x : Fin 4 → E3), ed (gt n) (gt p) ((MeasurableEquiv.piCongrLeft (fun x => E3) σ).symm x)
  refine congrArg _ (congrArg (integral volume) (funext fun x => ?_))
  --> x : Cf
  --> ⊢ ed (gt (f n)) (gt (f p)) x = ed (gt n) (gt p) ((MeasurableEquiv.piCongrLeft (fun x => E3) σ).symm x)
  show _ = ed (gt n) (gt p) (x ∘ σ)
  --> ⊢ ed (gt (f n)) (gt (f p)) x = ed (gt n) (gt p) (x ∘ ⇑σ)
  simp only [ed, d, g, hV]; /-> ⊢ 1 / 2 * ∑ i, ∑ k, pd (gt (f n)) i k x * pd (gt (f p)) i k x + Vp x * (gt (f n) x * gt (f p) x) - EU * (gt (f n) x * gt (f p) x) = 1 / 2 * ∑ x_1, ∑ x_2, pd (gt (f n)) (σ x_1) x_2 x * pd (gt (f p)) (σ x_1) x_2 x + Vp x * (gt (f n) x * gt (f p) x) - EU * (gt (f n) x * gt (f p) x) -/ rw [← Equiv.sum_comp σ]
lemma WWb (i j) : ∑ a ∈ range 4, ∑ b ∈ range 4, WW (4*i+a) (4*j+b) = 4*∑ b ∈ range 4, WW (4*i) (4*j+b) := by
  have a := edP (.swap 0 1) (fun x => by simp [Vp, Fin.sum_univ_four, Equiv.swap_apply_def, norm_sub_rev (x 0) (x 1)]; ring) (fun n => n/2*2+(1-n%2)) (fun n => by omega) fun n a => by fin_cases a <;> simp [prm, Equiv.swap_apply_def] <;> split_ifs <;> omega
  --> a : ∀ (n p : ℕ), WW (n / 2 * 2 + (1 - n % 2)) (p / 2 * 2 + (1 - p % 2)) = WW n p
  have b := edP (.swap 2 3) (fun x => by simp [Vp, Fin.sum_univ_four, Equiv.swap_apply_def, norm_sub_rev (x 2) (x 3)]; ring) (fun n => n/4*4+(n+2)%4) (fun n => by omega) fun n a => by fin_cases a <;> simp [prm, Equiv.swap_apply_def] <;> split_ifs <;> omega
  --> b : ∀ (n p : ℕ), WW (n / 4 * 4 + (n + 2) % 4) (p / 4 * 4 + (p + 2) % 4) = WW n p
  have A : ∀ p ∈ range 4, WW (4*i+1) (4*j+p) = WW (4*i) (4*j+(p/2*2+(1-p%2))) := fun p _ => (a _ _).symm.trans (congrArg₂ _ (by omega) (by omega))
  have B : ∀ p ∈ range 4, WW (4*i+2) (4*j+p) = WW (4*i) (4*j+(p/4*4+(p+2)%4)) := fun p _ => (b _ _).symm.trans (congrArg₂ _ (by omega) (by omega))
  have C : ∀ p ∈ range 4, WW (4*i+3) (4*j+p) = WW (4*i) (4*j+(3-p)) := fun p h => by rw [mem_range] at h; /-> p : ℕ;  h : p < 4  ⊢ WW (4 * i + 3) (4 * j + p) = WW (4 * i) (4 * j + (3 - p)) -/ exact ((a _ _).trans (b _ _)).symm.trans (congrArg₂ _ (by omega) (by omega))
  rw [sum_range_succ _ 3, sum_range_succ _ 2, sum_range_succ _ 1, sum_congr rfl A, sum_congr rfl B, sum_congr rfl C]; simp [sum_range_succ]; ring
lemma psH (F : Facts) : ∃ s v : ℝ, ∃ t : Fin 4 → Fin 3 → ℝ, HI (fun x => ps x^2) s ∧ HI (fun x => Vp x*ps x^2) v ∧ (∀ i k, HI (fun x => pd ps i k x^2) (t i k)) ∧ 1/2*∑ i, ∑ k, t i k+v-EU*s < 0 := by
  refine ⟨_, _, _, (HI.sum _ fun n a => HI.sum _ fun p b => (ggs F a b).mul (tc n*tc p)).cg (fun x => ?_) rfl, (HI.sum _ fun n a => HI.sum _ fun p b => (ggv F a b).mul (tc n*tc p)).cg (fun x => ?_) rfl,
    fun i k => (HI.sum _ fun n a => HI.sum _ fun p b => (ggk F a b i k).mul (tc n*tc p)).cg (fun x => ?_) rfl, ?_⟩
  --> x : Cf
  --> ⊢ ps x ^ 2 = ∑ i ∈ range (4 * nE), ∑ i_1 ∈ range (4 * nE), tc i * tc i_1 * (gt i x * gt i_1 x)
  iterate 3 (simp only [pdp, ps, sq]; rw [sum_mul_sum]; (try simp only [mul_sum]); congr! 2; ring)
  --> ⊢ 1 / 2 * ∑ i, ∑ k, ∑ i_1 ∈ range (4 * nE), ∑ i_2 ∈ range (4 * nE), tc i_1 * tc i_2 * (ZG (Am i_1 + Am i_2) (bm i_1 + bm i_2) * kv i_1 i_2 i k) + ∑ i ∈ range (4 * nE), ∑ i_1 ∈ range (4 * nE), tc i * tc i_1 * (ZG (Am i + Am i_1) (bm i + bm i_1) * vv (Am i + Am i_1)⁻¹ ((Am i + Am i_1)⁻¹ *ᵥ (bm i + bm i_1))) - EU * ∑ i ∈ range (4 * nE), ∑ i_1 ∈ range (4 * nE), tc i * tc i_1 * ZG (Am i + Am i_1) (bm i + bm i_1) < 0
  have H : ∀ n ∈ range (4*nE), ∀ p ∈ range (4*nE), ∫ x, ed (gt n) (gt p) x = extp.choose*π^6*hel n p := fun n a p b =>
    ((((HI.sum univ fun i _ => HI.sum univ fun k _ => ggk F a b i k).mul (1/2)).add (ggv F a b)).sub ((ggs F a b).mul EU)).2.trans (by rw [hele]; simp only [← mul_sum]; /-> n : ℕ;  a : n ∈ range (4 * nE);  p : ℕ;  b : p ∈ range (4 * nE)  ⊢ 1 / 2 * (ZG (Am n + Am p) (bm n + bm p) * ∑ i, ∑ i_1, kv n p i i_1) + ZG (Am n + Am p) (bm n + bm p) * vv (Am n + Am p)⁻¹ ((Am n + Am p)⁻¹ *ᵥ (bm n + bm p)) - EU * ZG (Am n + Am p) (bm n + bm p) = ZG (Am n + Am p) (bm n + bm p) * (1 / 2 * ∑ i, ∑ k, kv n p i k + vv (Am n + Am p)⁻¹ ((Am n + Am p)⁻¹ *ᵥ (bm n + bm p)) - EU) -/ ring)
  refine lt_of_eq_of_lt ?_ (mul_neg_of_pos_of_neg (mul_pos four_pos (mul_pos extp.choose_spec.1 (pow_pos pi_pos 6))) F.2.2.2.2.2.2.2.2.2.2.2.2.2.2.2.2.2.2.2.2.2.1)
  --> ⊢ … = 4 * (extp.choose * π ^ 6) * ∑ i ∈ range nE, (hb4 i i + 2 * ∑ j ∈ range i, hb4 i j)
  trans ∑ n ∈ range (4*nE), ∑ p ∈ range (4*nE), WW n p
  --> ⊢ … = ∑ n ∈ range (4 * nE), ∑ p ∈ range (4 * nE), WW n p
  · simp only [Fin.sum_univ_four, Fin.sum_univ_three, ← sum_add_distrib, mul_sum, ← sum_sub_distrib]
    refine sum_congr rfl fun n a => sum_congr rfl fun p b => ?_
    --> n : ℕ;  a : n ∈ range (4 * nE);  p : ℕ;  b : p ∈ range (4 * nE)  ⊢ (long)
    rw [WW, H n a p b, hele]; simp only [Fin.sum_univ_four, Fin.sum_univ_three]; ring
  --> ⊢ ∑ n ∈ range (4 * nE), ∑ p ∈ range (4 * nE), WW n p = …
  have sg := seg (4*·) (fun _ => 4) nE (4*nE) rfl rfl fun _ _ => rfl
  --> sg : ∀ (f : ℕ → ℝ), ∑ i ∈ range (4 * nE), f i = ∑ j ∈ range nE, ∑ r ∈ range 4, f (4 * j + r)
  have Q : ∀ i < nE, ∀ j < nE, ∑ a ∈ range 4, ∑ b ∈ range 4, WW (4*i+a) (4*j+b) = 4*(extp.choose*π^6)*hb4 i j := fun i hi j hj => by
    --> i : ℕ;  hi : i < nE;  j : ℕ;  hj : j < nE
    --> ⊢ ∑ a ∈ range 4, ∑ b ∈ range 4, WW (4 * i + a) (4 * j + b) = 4 * (extp.choose * π ^ 6) * hb4 i j
    rw [WWb, hb4, mul_sum, mul_sum]; refine sum_congr rfl fun b hb => ?_; rw [mem_range] at hb
    --> b : ℕ;  hb : b < 4
    --> ⊢ 4 * WW (4 * i) (4 * j + b) = 4 * (extp.choose * π ^ 6) * (tc (4 * i) * tc (4 * j + b) * hel (4 * i) (4 * j + b))
    rw [WW, H _ (mem_range.2 (by omega)) _ (mem_range.2 (by omega))]; /-> ⊢ 4 * (tc (4 * i) * tc (4 * j + b) * (extp.choose * π ^ 6 * hel (4 * i) (4 * j + b))) = … -/ ring
  simp only [sg]; rw [sum_congr rfl fun i _ => sum_comm, ← tri, mul_sum]
  --> ⊢ ∑ i ∈ range nE, (∑ x ∈ range 4, ∑ r ∈ range 4, WW (4 * i + x) (4 * i + r) + 2 * ∑ j ∈ range i, ∑ x ∈ range 4, ∑ r ∈ range 4, WW (4 * i + x) (4 * j + r)) = ∑ i ∈ range nE, 4 * (extp.choose * π ^ 6) * …
  · refine sum_congr rfl fun i hi => ?_; rw [mem_range] at hi
    --> i : ℕ;  hi : i < nE
    --> ⊢ ∑ x ∈ range 4, ∑ r ∈ range 4, WW (4 * i + x) (4 * i + r) + 2 * ∑ j ∈ range i, ∑ x ∈ range 4, ∑ r ∈ range 4, WW (4 * i + x) (4 * j + r) = 4 * (extp.choose * π ^ 6) * (hb4 i i + 2 * ∑ j ∈ range i, hb4 i j)
    rw [Q i hi i hi, sum_congr rfl fun j hj => Q i hi j ((mem_range.1 hj).trans hi), ← mul_sum]; /-> ⊢ 4 * (extp.choose * π ^ 6) * hb4 i i + 2 * (4 * (extp.choose * π ^ 6) * ∑ i_1 ∈ range i, hb4 i i_1) = … -/ ring
  --> ⊢ ∀ (i j : ℕ), ∑ x ∈ range 4, ∑ r ∈ range 4, WW (4 * i + x) (4 * j + r) = ∑ x ∈ range 4, ∑ r ∈ range 4, WW (4 * j + x) (4 * i + r)
  · intro i j; rw [sum_comm]; /-> i j : ℕ  ⊢ ∑ y ∈ range 4, ∑ x ∈ range 4, WW (4 * i + x) (4 * j + y) = … -/ simp only [WW, ed, mul_comm]
lemma psP : Pauli 2 ps := by
  have A : ∀ (σ : Equiv.Perm (Fin 4)) (f : ℕ → ℕ), (∀ n, f (f n) = n ∧ f n/4 = n/4 ∧ ((f n%4 = 0 ∨ f n%4 = 3) ↔ ¬(n%4 = 0 ∨ n%4 = 3))) → (∀ n (a : Fin 4), prm n a = prm (f n) (σ a)) → ∀ x, ps (x ∘ σ) = -ps x := fun σ f h k x => by
    --> σ : Equiv.Perm (Fin 4);  f : ℕ → ℕ
    --> h : ∀ (n : ℕ), f (f n) = n ∧ f n / 4 = n / 4 ∧ (f n % 4 = 0 ∨ f n % 4 = 3 ↔ ¬(n % 4 = 0 ∨ n % 4 = 3))
    --> k : ∀ (n : ℕ) (a : Fin 4), prm n ↑a = prm (f n) ↑(σ a);  x : Fin 4 → E3  ⊢ ps (x ∘ ⇑σ) = -ps x
    rw [ps, ps, ← sum_neg_distrib]
    --> ⊢ ∑ n ∈ range (4 * nE), tc n * gt n (x ∘ ⇑σ) = ∑ x_1 ∈ range (4 * nE), -(tc x_1 * gt x_1 x)
    have r : ∀ n ∈ range (4*nE), f n ∈ range (4*nE) := fun n => by have := (h n).2.1; simp only [mem_range]; /-> n : ℕ;  this : f n / 4 = n / 4  ⊢ n < 4 * nE → f n < 4 * nE -/ omega
    refine sum_nbij' f f r r (fun n _ => (h n).1) (fun n _ => (h n).1) fun n _ => ?_
    --> n : ℕ;  x✝ : n ∈ range (4 * nE)  ⊢ tc n * gt n (x ∘ ⇑σ) = -(tc (f n) * gt (f n) x)
    rw [gsP n _ σ (h n).2.1.symm (k n)]; simp only [tc, (h n).2, ite_not]; /-> ⊢ (if n % 4 = 0 ∨ n % 4 = 3 then 1 else -1) * ec (n / 4) * rexp (ee (n / 4)) * gt (f n) x = -((if n % 4 = 0 ∨ n % 4 = 3 then -1 else 1) * ec (n / 4) * rexp (ee (n / 4)) * gt (f n) x) -/ split_ifs <;> ring
  have a := A (.swap 0 1) (fun n => n/2*2+(1-n%2)) (fun n => by omega) fun n a => by fin_cases a <;> simp [prm, Equiv.swap_apply_def] <;> split_ifs <;> omega
  --> a : ∀ (x : Fin 4 → E3), ps (x ∘ ⇑(Equiv.swap 0 1)) = -ps x
  have b := A (.swap 2 3) (fun n => n/4*4+(n+2)%4) (fun n => by omega) fun n a => by fin_cases a <;> simp [prm, Equiv.swap_apply_def] <;> split_ifs <;> omega
  --> b : ∀ (x : Fin 4 → E3), ps (x ∘ ⇑(Equiv.swap 2 3)) = -ps x
  intro i j h k
  --> i j : Fin 4;  h : i ≠ j;  k : ↑i < 2 ↔ ↑j < 2
  --> ⊢ ∀ (x : Fin 4 → Space), ps (x ∘ ⇑(Equiv.swap i j)) = -ps x
  obtain e|e : Equiv.swap i j = .swap 0 1 ∨ Equiv.swap i j = .swap 2 3 := by revert i j; /-> ⊢ ∀ (i j : Fin 4), i ≠ j → (↑i < 2 ↔ ↑j < 2) → Equiv.swap i j = Equiv.swap 0 1 ∨ Equiv.swap i j = Equiv.swap 2 3 -/ decide
  all_goals rwa [e]
lemma exst {φ : Cf → ℝ} (d : ContDiff ℝ (⊤:ℕ∞) φ) (c : HasCompactSupport φ) (p : Pauli 2 φ) {s e} (S : HI (fun x => φ x^2) s) (E : HI (fun x => 1/2*∑ i, ∑ k, pd φ i k x^2+Vp x*φ x^2) e) (h : e-EU*s < 0) :
    ∃ ψ, (molecule 4 2 nuclei).IsState ψ ∧ (molecule 4 2 nuclei).energy ψ < EU := by
  have s0 : 0 < s := by
    refine (S.2 ▸ integral_nonneg fun _ => sq_nonneg _ : 0 ≤ s).lt_of_ne' fun z => ?_
    --> z : s = 0  ⊢ False
    have := (Continuous.ae_eq_iff_eq volume (d.continuous.pow 2) continuous_zero).1 ((integral_eq_zero_iff_of_nonneg (fun _ => sq_nonneg _) S.1).1 (S.2.trans z))
    --> this : φ ^ 2 = 0
    have : φ = fun _ => 0 := funext fun x => by simpa using congrFun this x
    --> this : φ = fun x => 0
    rw [← E.2] at h; /-> h : (∫ (x : Cf), (fun x => 1 / 2 * ∑ i, ∑ k, pd φ i k x ^ 2 + Vp x * φ x ^ 2) x) - EU * s < 0 -/ simp [this, pd, z] at h
  have D : ContDiff ℝ (⊤:ℕ∞) fun x => (√s)⁻¹*φ x := contDiff_const.mul d
  refine ⟨_, ⟨D, c.mul_left, fun i j a b x => by simp [p i j a b x], ((S.mul s⁻¹).cg (fun x => by simp [mul_pow, s0.le]) (by field_simp)).2⟩, ((E.mul s⁻¹).cg (fun x => ?_) rfl).2.trans_lt (by field_simp; /-> ⊢ e < s * EU -/ linarith)⟩
  --> x : Cf
  --> ⊢ kinetic (molecule 4 2 nuclei).mass (fun x => (√s)⁻¹ * φ x) x + (molecule 4 2 nuclei).potential x * (fun x => (√s)⁻¹ * φ x) x ^ 2 = s⁻¹ * (1 / 2 * ∑ i, ∑ k, pd φ i k x ^ 2 + Vp x * φ x ^ 2)
  have := fun i k => (pdL D i k x).unique ((pdL d i k x).const_mul _)
  --> this : ∀ (i : Fin 4) (k : Fin 3), pd (fun x => (√s)⁻¹ * φ x) i k x = (√s)⁻¹ * pd φ i k x
  rw [pote]; simp only [kinetic, ← pd.eq_1, this, molecule, mul_pow, inv_pow, sq_sqrt s0.le, ← sum_div, ← mul_sum]; /-> ⊢ (s⁻¹ * ∑ i, ∑ i_1, pd φ i i_1 x ^ 2) / (2 * 1) + Vp x * (s⁻¹ * φ x ^ 2) = … -/ ring
lemma upper (F : Facts) : ∃ ψ, (molecule 4 2 nuclei).IsState ψ ∧ (molecule 4 2 nuclei).energy ψ < EU := by
  obtain ⟨s, v, t, S, V, T, L⟩ := psH F
  --> s v : ℝ;  t : Fin 4 → Fin 3 → ℝ;  S : HI (fun x => ps x ^ 2) s;  V : HI (fun x => Vp x * ps x ^ 2) v
  --> T : ∀ (i : Fin 4) (k : Fin 3), HI (fun x => pd ps i k x ^ 2) (t i k)
  --> L : 1 / 2 * ∑ i, ∑ k, t i k + v - EU * s < 0
  obtain ⟨c, cd, cs, c0, cp⟩ : ∃ c : Cf → ℝ, ContDiff ℝ (⊤:ℕ∞) c ∧ HasCompactSupport c ∧ c 0 = 1 ∧ ∀ (σ : Equiv.Perm (Fin 4)) x, c (x ∘ σ) = c x := by
    let b : ContDiffBump (0:E3) := ⟨1, 2, one_pos, one_lt_two⟩
    refine ⟨fun x => ∏ i, b (x i), contDiff_prod fun i _ => b.contDiff.comp (by fun_prop), .intro (isCompact_univ_pi fun _ => b.hasCompactSupport) fun x n => ?_, by simp [b.one_of_mem_closedBall (x := 0) (by simp [b])], fun σ x => Equiv.prod_comp σ fun i => b (x i)⟩
    --> x : Cf;  n : x ∉ Set.univ.pi fun x => tsupport ↑b  ⊢ ∏ i, ↑b (x i) = 0
    obtain ⟨i, h⟩ := not_forall.1 (mt Set.mem_univ_pi.2 n); /-> i : Fin 4;  h : x i ∉ tsupport ↑b -/ exact prod_eq_zero (mem_univ i) (image_eq_zero_of_notMem_tsupport h)
  have D : ∀ e : ℝ, ContDiff ℝ (⊤:ℕ∞) fun x => c (e • x)*ps x := fun e => (cd.comp (by fun_prop)).mul psD
  have P : ∀ (e : ℝ) i k x, pd (fun x => c (e • x)*ps x) i k x = e*pd c i k (e • x)*ps x+c (e • x)*pd ps i k x := fun e i k x => by
    --> e : ℝ;  i : Fin 4;  k : Fin 3;  x : Cf
    --> ⊢ pd (fun x => c (e • x) * ps x) i k x = e * pd c i k (e • x) * ps x + c (e • x) * pd ps i k x
    have := (((cd.differentiable (by simp) _).hasFDerivAt.comp x ((hasFDerivAt_id x).const_smul e)).mul (psD.differentiable (by simp) x).hasFDerivAt).fderiv
    --> this : fderiv ℝ (c ∘ (e • id) * ps) x = (c ∘ (e • id)) x • fderiv ℝ ps x + ps x • fderiv ℝ c ((e • id) x) ∘SL (e • ContinuousLinearMap.id ℝ Cf)
    refine (DFunLike.congr_fun this _).trans ?_; simp [pd]; /-> ⊢ c (e • x) * (fderiv ℝ ps x) (Pi.single i (EuclideanSpace.single k 1)) + ps x * (e * (fderiv ℝ c (e • x)) (Pi.single i (EuclideanSpace.single k 1))) = e * (fderiv ℝ c (e • x)) (Pi.single i (EuclideanSpace.single k 1)) * ps x + c (e • x) * (fderiv ℝ ps x) (Pi.single i (EuclideanSpace.single k 1)) -/ ring
  have pc : ∀ {f}, ContDiff ℝ (⊤:ℕ∞) f → ∀ i k, Continuous (pd f i k) := fun h i k => (h.continuous_fderiv (by simp)).clm_apply continuous_const
  have A : ∀ {f g w : Cf → ℝ} {u}, CC f → CC g → HI w u → ∃ U : ℝ → ℝ, Continuous U ∧ U 0 = f 0*g 0*u ∧ ∀ e : ℝ, HI (fun x => f (e • x)*g (e • x)*w x) (U e) := by
    intro f g w u a b h
    --> f g w : Cf → ℝ;  u : ℝ;  a : CC f;  b : CC g;  h : HI w u
    obtain ⟨C, hC⟩ := (a.1.mul b.1).bounded_above_of_compact_support b.2.mul_left
    --> C : ℝ;  hC : ∀ (x : Cf), ‖(f * g) x‖ ≤ C
    have := a.1; have := b.1
    --> this✝ : Continuous f;  this : Continuous g
    have I : ∀ e : ℝ, Integrable fun x => f (e • x)*g (e • x)*w x := fun e => h.1.bdd_mul (Continuous.aestronglyMeasurable (by fun_prop)) (.of_forall fun x => hC _)
    exact ⟨_, continuous_of_dominated (fun e => (I e).1) (fun e => .of_forall fun x => norm_mul_le_of_le (hC _) le_rfl) (h.1.norm.const_mul C) (.of_forall fun x => by fun_prop), by simp [integral_const_mul, h.2], fun e => .of (I e)⟩
  have c1 : CC c := ⟨cd.continuous, cs⟩
  have c2 : ∀ i k, CC (pd c i k) := fun i k => ⟨pc cd i k, cs.fderiv_apply ℝ _⟩
  obtain ⟨s', s1, s2, s3⟩ := A c1 c1 S
  --> s' : ℝ → ℝ;  s1 : Continuous s';  s2 : s' 0 = c 0 * c 0 * s
  --> s3 : ∀ (e : ℝ), HI (fun x => c (e • x) * c (e • x) * ps x ^ 2) (s' e)
  obtain ⟨v', v1, v2, v3⟩ := A c1 c1 V
  --> v' : ℝ → ℝ;  v1 : Continuous v';  v2 : v' 0 = c 0 * c 0 * v
  --> v3 : ∀ (e : ℝ), HI (fun x => c (e • x) * c (e • x) * (Vp x * ps x ^ 2)) (v' e)
  choose t' t1 t2 t3 using fun i k => A c1 c1 (T i k)
  --> t' : Fin 4 → Fin 3 → ℝ → ℝ;  t1 : ∀ (i : Fin 4) (k : Fin 3), Continuous (t' i k)
  --> t2 : ∀ (i : Fin 4) (k : Fin 3), t' i k 0 = c 0 * c 0 * t i k
  --> t3 : ∀ (i : Fin 4) (k : Fin 3) (e : ℝ), HI (fun x => c (e • x) * c (e • x) * pd ps i k x ^ 2) (t' i k e)
  choose a a1 a2 a3 using fun i k => A (c2 i k) (c2 i k) S
  --> a : Fin 4 → Fin 3 → ℝ → ℝ;  a1 : ∀ (i : Fin 4) (k : Fin 3), Continuous (a i k)
  --> a2 : ∀ (i : Fin 4) (k : Fin 3), a i k 0 = pd c i k 0 * pd c i k 0 * s
  --> a3 : ∀ (i : Fin 4) (k : Fin 3) (e : ℝ), HI (fun x => pd c i k (e • x) * pd c i k (e • x) * ps x ^ 2) (a i k e)
  choose b b1 b2 b3 using fun i k => A c1 (c2 i k) (.of (((memLp_two_iff_integrable_sq psD.continuous.aestronglyMeasurable).2 S.1).integrable_mul ((memLp_two_iff_integrable_sq (pc psD i k).aestronglyMeasurable).2 (T i k).1)))
  --> b : Fin 4 → Fin 3 → ℝ → ℝ;  b1 : ∀ (i : Fin 4) (k : Fin 3), Continuous (b i k)
  --> b2 : ∀ (i : Fin 4) (k : Fin 3), b i k 0 = c 0 * pd c i k 0 * ∫ (x : Cf), (ps * pd ps i k) x
  --> b3 : ∀ (i : Fin 4) (k : Fin 3) (e : ℝ), HI (fun x => c (e • x) * pd c i k (e • x) * (ps * pd ps i k) x) (b i k e)
  have C : Continuous fun e => 1/2*∑ i, ∑ k, (t' i k e+e^2*a i k e+2*e*b i k e)+v' e-EU*s' e := by fun_prop
  obtain ⟨e, e0, he⟩ := ((C.tendsto 0).eventually_lt_const (u := 0) (by simpa [s2, v2, t2, c0] using L)).exists_gt
  --> e : ℝ;  e0 : 0 < e
  --> he : 1 / 2 * ∑ i, ∑ k, (t' i k e + e ^ 2 * a i k e + 2 * e * b i k e) + v' e - EU * s' e < 0
  refine exst (D e) (cs.comp_smul e0.ne').mul_right (fun i j a b x => ?_) ((s3 e).cg (fun x => by ring) rfl) (((HI.sum _ fun i _ => HI.sum _ fun k _ => ?_).mul _).add ((v3 e).cg (fun x => by ring) rfl)) he
  --> a1 : ∀ (i : Fin 4) (k : Fin 3), Continuous (a✝ i k)
  --> a2 : ∀ (i : Fin 4) (k : Fin 3), a✝ i k 0 = pd c i k 0 * pd c i k 0 * s
  --> a3 : ∀ (i : Fin 4) (k : Fin 3) (e : ℝ), HI (fun x => pd c i k (e • x) * pd c i k (e • x) * ps x ^ 2) (a✝ i k e)
  --> b1 : ∀ (i : Fin 4) (k : Fin 3), Continuous (b✝ i k)
  --> b2 : ∀ (i : Fin 4) (k : Fin 3), b✝ i k 0 = c 0 * pd c i k 0 * ∫ (x : Cf), (ps * pd ps i k) x
  --> b3 : ∀ (i : Fin 4) (k : Fin 3) (e : ℝ), HI (fun x => c (e • x) * pd c i k (e • x) * (ps * pd ps i k) x) (b✝ i k e)
  --> C : Continuous fun e => 1 / 2 * ∑ i, ∑ k, (t' i k e + e ^ 2 * a✝ i k e + 2 * e * b✝ i k e) + v' e - EU * s' e
  --> he : 1 / 2 * ∑ i, ∑ k, (t' i k e + e ^ 2 * a✝ i k e + 2 * e * b✝ i k e) + v' e - EU * s' e < 0
  --> i j : Fin 4;  a : i ≠ j;  b : ↑i < 2 ↔ ↑j < 2;  x : Fin 4 → Space
  --> ⊢ c (e • x ∘ ⇑(Equiv.swap i j)) * ps (x ∘ ⇑(Equiv.swap i j)) = -(c (e • x) * ps x)
  · beta_reduce; rw [psP i j a b, ← cp (.swap i j) (e • x), mul_neg]; /-> ⊢ -(c (e • x ∘ ⇑(Equiv.swap i j)) * ps x) = -(c ((e • x) ∘ ⇑(Equiv.swap i j)) * ps x) -/ rfl
  --> i : Fin 4;  x✝¹ : i ∈ univ;  k : Fin 3;  x✝ : k ∈ univ
  --> ⊢ HI (fun x => pd (fun x => c (e • x) * ps x) i k x ^ 2) (t' i k e + e ^ 2 * a i k e + 2 * e * b i k e)
  · exact (((t3 i k e).add ((a3 i k e).mul (e^2))).add ((b3 i k e).mul (2*e))).cg (fun x => by rw [P, Pi.mul_apply]; ring) rfl
section
variable {n : ℕ}
def cof (f : ℕ → L2) (ψ : (Fin n → E3) → ℝ) (a : Fin n → ℕ) := ∫ x, (∏ i, f (a i) (x i))*ψ x
def ctr (i : Fin (n+1)) (u : L2) (ψ : (Fin (n+1) → E3) → ℝ) (y : Fin n → E3) := ∫ x, u x*ψ (i.insertNth x y)
lemma CC.ins {ψ : (Fin (n+1) → E3) → ℝ} (h : CC ψ) (i : Fin (n+1)) : CC fun p : E3×(Fin n → E3) => ψ (i.insertNth p.1 p.2) :=
  h.comp (fun x => (x i, fun j => x (i.succAbove j))) (by fun_prop) (by fun_prop) (by simp)
lemma CC.sl {ψ : (Fin (n+1) → E3) → ℝ} (h : CC ψ) (i : Fin (n+1)) (y) : CC fun x : E3 => ψ (i.insertNth x y) :=
  h.comp (fun x => x i) (by fun_prop) (by fun_prop) (by simp)
lemma CC.ct {ψ : (Fin (n+1) → E3) → ℝ} (h : CC ψ) (i u) : CC (_root_.ctr i u ψ) := (h.ins i).ctr u
lemma CC.sq {ψ : (Fin n → E3) → ℝ} (h : CC ψ) : HI (fun x => ψ x^2) (∫ x, ψ x^2) := by simpa only [pow_two] using h.hi h.1
lemma cofH (f : ℕ → L2) {ψ : (Fin n → E3) → ℝ} (h : CC ψ) (a) : HI (fun x => (∏ i, f (a i) (x i))*ψ x) (cof f ψ a) := by
  have : MemLp (fun x : Fin n → E3 => ∏ i, f (a i) (x i)) 2 := (memLp_two_iff_integrable_sq (Finset.measurable_prod _ fun i _ => (Lp.stronglyMeasurable _).measurable.comp (measurable_pi_apply i)).aestronglyMeasurable).2 (by
    --> ⊢ Integrable (fun x => (∏ i, (↑↑(f (a i)) ∘ fun f => f i) x) ^ 2) ℙ
    simpa [prod_pow] using (HI.pi fun i => .of (Lp.memLp (f (a i))).integrable_sq).1)
  exact .of (this.integrable_mul (q := 2) (h.1.memLp_of_hasCompactSupport h.2))
lemma cofi (f : ℕ → L2) {ψ : (Fin (n+1) → E3) → ℝ} (h : CC ψ) (i : Fin (n+1)) (b a) : cof f ψ (i.insertNth b a) = cof f (ctr i (f b) ψ) a := by
  rw [← (fubi i (cofH f h _)).1.2, cof]; refine congrArg (integral volume) (funext fun y => ?_)
  --> y : Fin n → E3
  --> ⊢ (fun y => ∫ (x : E3), (∏ i_1, ↑↑(f (i.insertNth b a i_1)) (i.insertNth x y i_1)) * ψ (i.insertNth x y)) y = (∏ i, ↑↑(f (a i)) (y i)) * ctr i (f b) ψ y
  rw [ctr, ← integral_const_mul]; refine congrArg (integral volume) (funext fun x => ?_); simp [Fin.prod_univ_succAbove _ i]; /-> x : E3  ⊢ (↑↑(f b) x * ∏ x, ↑↑(f (a x)) (y x)) * ψ (i.insertNth x y) = (∏ i, ↑↑(f (a i)) (y i)) * (↑↑(f b) x * ψ (i.insertNth x y)) -/ ring
lemma pars {f} (hf : Pars f) {ψ : (Fin n → E3) → ℝ} (h : CC ψ) : HasSum (fun a => cof f ψ a^2) (∫ x, ψ x^2) := by
  induction n with
  | zero =>
    --> ψ : (Fin 0 → E3) → ℝ  ⊢ HasSum (fun a => cof f ψ a ^ 2) (∫ (x : Fin 0 → E3), ψ x ^ 2)
    have : ∀ g : (Fin 0 → E3) → ℝ, ∫ x, g x = g default := fun g => by rw [volume_pi, Measure.pi_of_empty _ default]; /-> g : (Fin 0 → E3) → ℝ  ⊢ ∫ (x : Fin 0 → E3), g x ∂Measure.dirac default = g default -/ simp
    simp only [cof, this]; /-> ⊢ HasSum (fun a => ((∏ i, ↑↑(f (a i)) (default i)) * ψ default) ^ 2) (ψ default ^ 2) -/ simpa using hasSum_unique (fun _ : Fin 0 → ℕ => ψ default^2)
  | succ n ih =>
    --> ih : ∀ {ψ : (Fin n → E3) → ℝ}, CC ψ → HasSum (fun a => cof f ψ a ^ 2) (∫ (x : Fin n → E3), ψ x ^ 2)
    --> ψ : (Fin (n + 1) → E3) → ℝ  ⊢ HasSum (fun a => cof f ψ a ^ 2) (∫ (x : Fin (n + 1) → E3), ψ x ^ 2)
    have A := (fubi 0 h.sq).1
    --> A : HI (fun y => ∫ (x : E3), ψ (Fin.insertNth 0 x y) ^ 2) (∫ (x : Fin (n + 1) → E3), ψ x ^ 2)
    have p : ∀ y, HasSum (fun b => ctr 0 (f b) ψ y^2) (∫ x, ψ (Fin.insertNth 0 x y)^2) := fun y => by
      --> y : Fin n → E3  ⊢ HasSum (fun b => ctr 0 (f b) ψ y ^ 2) (∫ (x : E3), ψ (Fin.insertNth 0 x y) ^ 2)
      have := hf (h.sl 0 y).l2.toLp
      --> this : HasSum (fun n_1 => ⟪f n_1, MemLp.toLp (fun x => ψ (Fin.insertNth 0 x y)) ⋯⟫ ^ 2) (‖MemLp.toLp (fun x => ψ (Fin.insertNth 0 x y)) ⋯‖ ^ 2)
      rw [← real_inner_self_eq_norm_sq, il] at this; /-> this : HasSum … (∫ (x : E3), ψ (Fin.insertNth 0 x y) * ψ (Fin.insertNth 0 x y)) -/ simpa only [il2, ctr, pow_two] using this
    have B := hasSum_integral_of_dominated_convergence (fun b y => ctr 0 (f b) ψ y^2) (fun b => (h.ct 0 (f b)).sq.1.1) (fun b => .of_forall fun y => by simp) (.of_forall fun y => (p y).summable) (by simpa only [(p _).tsum_eq] using A.1) (.of_forall p)
    --> B : HasSum (fun n_1 => ∫ (a : Fin n → E3), ctr 0 (f n_1) ψ a ^ 2) (∫ (a : Fin n → E3) (x : E3), ψ (Fin.insertNth 0 x a) ^ 2)
    rw [A.2] at B
    --> B : HasSum (fun n_1 => ∫ (a : Fin n → E3), ctr 0 (f n_1) ψ a ^ 2) (∫ (x : Fin (n + 1) → E3), ψ x ^ 2)
    have C := fun b => ih (h.ct 0 (f b))
    --> C : ∀ (b : ℕ), HasSum (fun a => cof f (ctr 0 (f b) ψ) a ^ 2) (∫ (x : Fin n → E3), ctr 0 (f b) ψ x ^ 2)
    have S := (summable_prod_of_nonneg (f := fun p : ℕ×(Fin n → ℕ) => cof f (ctr 0 (f p.1) ψ) p.2^2) fun _ => sq_nonneg _).2 ⟨fun b => (C b).summable, by simpa only [(C _).tsum_eq] using B.summable⟩
    --> S : Summable fun p => cof f (ctr 0 (f p.1) ψ) p.2 ^ 2
    rw [B.unique (S.hasSum.prod_fiberwise C), ← (Fin.insertNthEquiv (fun _ => ℕ) 0).hasSum_iff]
    --> ⊢ HasSum ((fun a => cof f ψ a ^ 2) ∘ ⇑(Fin.insertNthEquiv (fun x => ℕ) 0)) (∑' (b : ℕ × (Fin n → ℕ)), cof f (ctr 0 (f b.1) ψ) b.2 ^ 2)
    exact S.hasSum.congr_fun fun p => congrArg (·^2) (cofi f h 0 _ _)
end
lemma el1 (F : Facts) {f} (hf : Pars f) (hr : Rpr f) {ψ : Cf → ℝ} (d : ContDiff ℝ (⊤:ℕ∞) ψ) (h : CC ψ) (i : Fin 4) (I : ∀ c, Integrable fun x : Cf => ψ x^2/‖x i-nuc c‖) :
    ∃ u v, u ≤ v ∧ HasSum (fun a => lv (lev (min (a i) m))*cof f ψ a^2) u ∧ HI (fun x => 1/2*∑ k, pd ψ i k x^2-7*(ψ x^2/‖x i-nuc 0‖)-3*(ψ x^2/‖x i-nuc 1‖)+3.98*ψ x^2) v := by
  have c : ∀ k, CC (pd ψ i k) := fun k => ⟨(d.continuous_fderiv (by simp)).clm_apply continuous_const, h.2.fderiv_apply ℝ _⟩
  have H := ((((HI.sum univ fun k _ => (c k).sq).mul (1/2)).sub ((HI.of (I 0)).mul 7)).sub ((HI.of (I 1)).mul 3)).add (h.sq.mul 3.98)
  --> H : HI (fun x => 1 / 2 * ∑ i_1, pd ψ i i_1 x ^ 2 - 7 * (ψ x ^ 2 / ‖x i - nuc 0‖) - 3 * (ψ x ^ 2 / ‖x i - nuc 1‖) + 3.98 * ψ x ^ 2) ((((1 / 2 * ∑ i_1, ∫ (x : Fin 4 → E3), pd ψ i i_1 x ^ 2) - 7 * ∫ (x : Cf), ψ x ^ 2 / ‖x i - nuc 0‖) - 3 * ∫ (x : Cf), ψ x ^ 2 / ‖x i - nuc 1‖) + 3.98 * ∫ (x : Fin 4 → E3), ψ x ^ 2)
  refine ⟨_, _, (HI.sum (range m) fun b _ => (h.ct i (f b)).sq.mul (lv (lev b))).le (fubi i H).1 (.of_forall fun y => ?_), ?_, H⟩
  --> y : Fin 3 → E3
  --> ⊢ ∑ i_1 ∈ range m, lv (lev i_1) * ctr i (f i_1) ψ y ^ 2 ≤ ∫ (x : E3), 1 / 2 * ∑ i_1, pd ψ i i_1 (i.insertNth x y) ^ 2 - 7 * (ψ (i.insertNth x y) ^ 2 / ‖i.insertNth x y i - nuc 0‖) - 3 * (ψ (i.insertNth x y) ^ 2 / ‖i.insertNth x y i - nuc 1‖) + 3.98 * ψ (i.insertNth x y) ^ 2
  · let p : JS := ⟨(fun x => ψ (i.insertNth x y), fun k x => pd ψ i k (i.insertNth x y)), Dec.cc (h.sl i y).1 (h.sl i y).2, fun k => ⟨Dec.cc ((c k).sl i y).1 ((c k).sl i y).2, .of_forall fun x =>
      HasDerivAt.congr_of_eventuallyEq ((d.differentiable (by simp) (i.insertNth x y)).hasFDerivAt.hasLineDerivAt _) (.of_forall fun t => congrArg ψ (by
        --> k : Fin 3;  x : E3;  t : ℝ
        --> ⊢ i.insertNth (x + t • e3 k) y = i.insertNth x y + t • Pi.single i (EuclideanSpace.single k 1)
        ext1 j; /-> j : Fin (3 + 1)  ⊢ i.insertNth (x + t • e3 k) y j = (i.insertNth x y + t • Pi.single i (EuclideanSpace.single k 1)) j -/ induction j using i.succAboveCases <;> simp [e3]))⟩⟩
    have := oneb F p (fun b => ⟪f b, Jv p⟫) fun r k => hr r k _
    --> this : ∑ n ∈ range m, lv (lev n) * ⟪f n, Jv p⟫ ^ 2 ≤ (kin p) p / 2 - 7 * cou 0 p - 3 * cou 1 p + 3.98 * ⟪Jv p, Jv p⟫
    have e : ∀ b, ⟪f b, Jv p⟫ = ctr i (f b) ψ y := fun b => il2 _ p.2.1.l2
    simp only [e] at this
    --> this : ∑ x ∈ range m, lv (lev x) * ctr i (f x) ψ y ^ 2 ≤ …
    refine this.trans_eq ((((((kinH p p).mul (1/2)).sub ((couH 0 p).mul 7)).sub ((couH 1 p).mul 3)).add ((ovH p p).mul 3.98)).cg (fun x => ?_) (by ring)).2.symm
    --> x : E3
    --> ⊢ … = 1 / 2 * ∑ k, (↑p).2 k x * (↑p).2 k x - 7 * ((↑p).1 x * (↑p).1 x / ‖x - nuc 0‖) - 3 * ((↑p).1 x * (↑p).1 x / ‖x - nuc 1‖) + 3.98 * ((↑p).1 x * (↑p).1 x)
    simp [p, sq]
  --> ⊢ HasSum … (∑ i_1 ∈ range m, lv (lev i_1) * ∫ (x : Fin 3 → E3), ctr i (f i_1) ψ x ^ 2)
  · have : ∀ b, HasSum (fun a => if a i = b then cof f ψ a^2 else 0) (∫ y, ctr i (f b) ψ y^2) := fun b => by
      --> b : ℕ
      --> ⊢ HasSum (fun a => if a i = b then cof f ψ a ^ 2 else 0) (∫ (y : Fin 3 → E3), ctr i (f b) ψ y ^ 2)
      rw [← (Fin.insertNth_right_injective (α := fun _ => ℕ) (p := i) b).hasSum_iff fun a n => if_neg fun e => n ⟨i.removeNth a, by simp [← e]⟩]
      --> ⊢ HasSum (… ∘ i.insertNth b) …
      exact (pars hf (h.ct i _)).congr_fun fun a => by simp [cofi f h]
    refine (hasSum_sum fun b _ => (this b).mul_left _).congr_fun fun a => ?_
    --> a : Fin 4 → ℕ  ⊢ … = ∑ i_1 ∈ range m, lv (lev i_1) * if a i = i_1 then cof f ψ a ^ 2 else 0
    rcases lt_or_ge (a i) m with k|k; simp [k, k.le]; /-> k : m ≤ a i -/ simp [k, k.not_gt, F.2.2.2.2.2.2.2.2.2.2.2.2.2.2.1.2.1]
lemma CC.sum {X} [TopologicalSpace X] (s : Finset ℕ) (c : ℕ → ℝ) {f : ℕ → X → ℝ} (h : ∀ i, CC (f i)) : CC fun x => ∑ i ∈ s, c i*f i x := by
  induction s using Finset.induction with
  --> ⊢ CC fun x => ∑ i ∈ ∅, c i * f i x
  | empty => exact ⟨continuous_const, HasCompactSupport.zero⟩
  --> a : ℕ;  n : a ∉ s;  i : CC fun x => ∑ i ∈ s, c i * f i x  ⊢ CC fun x => ∑ i ∈ insert a s, c i * f i x
  | insert a s n i => simp only [sum_insert n]; /-> ⊢ CC fun x => c a * f a x + ∑ i ∈ s, c i * f i x -/ exact ⟨(continuous_const.mul (h a).1).add i.1, (h a).2.mul_left.add i.2⟩
lemma el2 (F : Facts) {f B} (hf : Pars f) (hB : Two f B) {ψ : Cf → ℝ} (h : CC ψ) (n : ℕ) (i : Fin 4) (j : Fin 3) (l : Fin 4) (hl : i.succAbove j = l) (I : Integrable fun x : Cf => ψ x^2/‖x l-x i‖)
    (g : T4) (hg : ∀ s t a b, g s t a b = cof f ψ (i.insertNth a (j.insertNth b ![s,t] : Fin 3 → ℕ))) :
    ∑ s ∈ range n, ∑ t ∈ range n, Wq B (g s t) ≤ (∫ x, ψ x^2/‖x l-x i‖)+0.004*∫ x, ψ x^2 := by
  subst hl
  --> I : Integrable (fun x => ψ x ^ 2 / ‖x (i.succAbove j) - x i‖) ℙ
  --> ⊢ … ≤ (∫ (x : Cf), ψ x ^ 2 / ‖x (i.succAbove j) - x i‖) + 4e-3 * ∫ (x : Cf), ψ x ^ 2
  have H := h.hi (g := fun x => wR (x i-x (i.succAbove j))*ψ x) (((wRC F).comp (by fun_prop)).mul h.1)
  --> H : HI (fun x => wR (x i - x (i.succAbove j)) * ψ x * ψ x) (∫ (x : Cf), wR (x i - x (i.succAbove j)) * ψ x * ψ x)
  refine le_trans ?_ (H.le ((HI.of I).add (h.sq.mul _)) ((dne (i.succAbove_ne j)).mono fun x k => by
    --> x : Cf;  k : x (i.succAbove j) ≠ x i
    --> ⊢ wR (x i - x (i.succAbove j)) * ψ x * ψ x ≤ ψ x ^ 2 / ‖x (i.succAbove j) - x i‖ + 4e-3 * ψ x ^ 2
    rw [wR, norm_sub_rev]; /-> ⊢ 1 / RR ‖x (i.succAbove j) - x i‖ * ψ x * ψ x ≤ ψ x ^ 2 / ‖x (i.succAbove j) - x i‖ + 4e-3 * ψ x ^ 2 -/ linear_combination mul_le_mul_of_nonneg_right (RRu F (norm_pos_iff.2 (sub_ne_zero.2 k))) (sq_nonneg (ψ x))))
  --> ⊢ ∑ s ∈ range n, ∑ t ∈ range n, Wq B (g s t) ≤ ∫ (x : Cf), wR (x i - x (i.succAbove j)) * ψ x * ψ x
  have c0 := fun a b => (h.ct i (f a)).ct j (f b)
  --> c0 : ∀ (a b : ℕ), CC (ctr j (f b) (ctr i (f a) ψ))
  have c : ∀ k, CC fun y => zz B k fun a b => ctr j (f b) (ctr i (f a) ψ) y := fun k => CC.sum _ _ fun l => by
    --> k l : ℕ  ⊢ CC fun y => gap l fun a b => ctr j (f b) (ctr i (f a) ψ) y
    simpa only [one_mul, gap] using CC.sum (range m) (fun _ => 1) fun a => CC.sum (range m) (GG l a) (c0 a)
  refine le_trans ?_ ((HI.sum (range K) fun k _ => (c k).sq).le (fubi j (fubi i H).1).1 (.of_forall fun y => ?_))
  --> ⊢ … ≤ ∑ i_1 ∈ range K, ∫ (x : Fin 2 → E3), (zz B i_1 fun a b => ctr j (f b) (ctr i (f a) ψ) x) ^ 2
  · unfold Wq; rw [sum_comm_cycle]; refine sum_le_sum fun k _ => ?_
    --> k : ℕ;  x✝ : k ∈ range K
    --> ⊢ ∑ x ∈ range n, ∑ y ∈ range n, zz B k (g x y) ^ 2 ≤ ∫ (x : Fin 2 → E3), (zz B k …) ^ 2
    refine le_trans (le_of_eq ?_) (sum_le_hasSum (range n ×ˢ range n) (fun _ _ => sq_nonneg _) ((finTwoArrowEquiv ℕ).symm.hasSum_iff.2 (pars hf (c k))))
    --> ⊢ … = ∑ i_1 ∈ range n ×ˢ range n, cof f (fun y => zz B k fun a b => ctr j (f b) (ctr i (f a) ψ) y) ((finTwoArrowEquiv ℕ).symm i_1) ^ 2
    rw [sum_product]; refine sum_congr rfl fun s _ => sum_congr rfl fun t _ => congrArg (·^2) ?_
    --> s : ℕ;  x✝¹ : s ∈ range n;  t : ℕ;  x✝ : t ∈ range n
    --> ⊢ zz B k (g s t) = cof f … ((finTwoArrowEquiv ℕ).symm (s, t))
    refine ((HI.sum (range K) fun l _ => (HI.sum (range m) fun a _ => HI.sum (range m) fun b _ => (cofH f (c0 a b) ![s,t]).mul (GG l a b)).mul (B k l)).cg (fun y => ?_) ?_).2.symm
    --> y : Fin 2 → E3
    --> ⊢ (∏ i, ↑↑(f ((finTwoArrowEquiv ℕ).symm (s, t) i)) (y i)) * … y = ∑ i_1 ∈ range K, B k i_1 * ∑ i_2 ∈ range m, ∑ i_3 ∈ range m, GG i_1 i_2 i_3 * ((∏ i, ↑↑(f (![s, t] i)) (y i)) * ctr j (f i_3) (ctr i (f i_2) ψ) y)
    · simp only [zz, gap, mul_sum, finTwoArrowEquiv_symm_apply]; congr! 3; /-> a✝² : x✝² ∈ range K;  a✝¹ : x✝¹ ∈ range m;  a✝ : x✝ ∈ range m  ⊢ (∏ x, ↑↑(f (![s, t] x)) (y x)) * (B k x✝² * (GG x✝² x✝¹ x✝ * ctr j (f x✝) (ctr i (f x✝¹) ψ) y)) = B k x✝² * (GG x✝² x✝¹ x✝ * ((∏ i, ↑↑(f (![s, t] i)) (y i)) * ctr j (f x✝) (ctr i (f x✝¹) ψ) y)) -/ ring
    --> ⊢ zz B k (g s t) = ∑ i_1 ∈ range K, B k i_1 * ∑ i_2 ∈ range m, ∑ i_3 ∈ range m, GG i_1 i_2 i_3 * cof f (ctr j (f i_3) (ctr i (f i_2) ψ)) ![s, t]
    · simp only [zz, gap, hg, cofi f h, cofi f (h.ct _ _)]
  --> y : Fin 2 → E3
  --> ⊢ ∑ i_1 ∈ range K, (zz B i_1 fun a b => ctr j (f b) (ctr i (f a) ψ) y) ^ 2 ≤ ∫ (x : E3) (x_1 : E3), wR (i.insertNth x_1 (j.insertNth x y) i - i.insertNth x_1 (j.insertNth x y) (i.succAbove j)) * ψ (i.insertNth x_1 (j.insertNth x y)) * ψ (i.insertNth x_1 (j.insertNth x y))
  · simpa [Wq, ctr] using hB (fun p => ψ (i.insertNth p.1 (j.insertNth p.2 y : Fin 3 → E3))) (h.comp (fun x => (x i, x (i.succAbove j))) (by fun_prop) (by fun_prop) (by simp))
lemma cofs (f) {ψ : Cf → ℝ} (σ : Equiv.Perm (Fin 4)) (h : ∀ x, ψ (x ∘ σ) = -ψ x) (a b) (e : b = a ∘ σ) : cof f ψ b = -cof f ψ a := by
  rw [e, cof, ← (volume_measurePreserving_piCongrLeft (fun _ => E3) σ).symm.integral_comp', cof, ← integral_neg]
  --> ⊢ ∫ (x : Fin 4 → E3), (∏ i, ↑↑(f ((a ∘ ⇑σ) i)) ((MeasurableEquiv.piCongrLeft (fun x => E3) σ).symm x i)) * ψ ((MeasurableEquiv.piCongrLeft (fun x => E3) σ).symm x) = ∫ (a_1 : Fin 4 → E3), -((∏ i, ↑↑(f (a i)) (a_1 i)) * ψ a_1)
  congr 1; ext x
  --> x : Fin 4 → E3  ⊢ … = -((∏ i, ↑↑(f (a i)) (x i)) * ψ x)
  show (∏ i, f (a (σ i)) (x (σ i)))*ψ (x ∘ σ) = _
  --> ⊢ (∏ i, ↑↑(f (a (σ i))) (x (σ i))) * ψ (x ∘ ⇑σ) = -((∏ i, ↑↑(f (a i)) (x i)) * ψ x)
  rw [h, Equiv.prod_comp σ fun i => f (a i) (x i), mul_neg]
lemma lower (F : Facts) {ψ : Cf → ℝ} (S : (molecule 4 2 nuclei).IsState ψ) : EL ≤ (molecule 4 2 nuclei).energy ψ := by
  obtain ⟨d, cs, P, N⟩ := S
  --> d : ContDiff ℝ (↑⊤) ψ;  cs : HasCompactSupport ψ;  P : (molecule 4 2 nuclei).Allowed ψ
  --> N : ∫ (x : Fin 4 → Space), ψ x ^ 2 = 1
  have h : CC ψ := ⟨d.continuous, cs⟩
  obtain ⟨f, hf, hr⟩ := exframe F
  --> f : ℕ → ↥L2;  hf : Pars f;  hr : Rpr f
  obtain ⟨B, b1, b2⟩ := twob F f hr
  --> B : ℕ → ℕ → ℝ;  b1 : Inv1 B;  b2 : Two f B
  choose u v uv hu hv using fun i => el1 F hf hr d h i (intN h i)
  --> u v : Fin 4 → ℝ;  uv : ∀ (i : Fin 4), u i ≤ v i
  --> hu : ∀ (i : Fin 4), HasSum (fun a => lv (lev (min (a i) m)) * cof f ψ a ^ 2) (u i)
  --> hv : ∀ (i : Fin 4), HI (fun x => 1 / 2 * ∑ k, pd ψ i k x ^ 2 - 7 * (ψ x ^ 2 / ‖x i - nuc 0‖) - 3 * (ψ x ^ 2 / ‖x i - nuc 1‖) + 3.98 * ψ x ^ 2) (v i)
  let C : T4 := fun a b c d => cof f ψ ![a,b,c,d]
  have hC : Anti C := ⟨fun a b c d => cofs f _ (P 0 1 (by decide) (by decide)) _ _ (by ext i; fin_cases i <;> rfl), fun a b c d => cofs f _ (P 2 3 (by decide) (by decide)) _ _ (by ext i; /-> a b c d : ℕ;  i : Fin (Nat.succ 3)  ⊢ ![a, b, d, c] i = (![a, b, c, d] ∘ ⇑(Equiv.swap 2 3)) i -/ fin_cases i <;> rfl)⟩
  let V := fun i j : Fin 4 => ∫ x : Cf, ψ x^2/‖x i-x j‖
  have W : ∀ n, ∑ s ∈ range n, ∑ t ∈ range n, W3 B C s t ≤ V 1 0+V 2 0+V 3 0+V 2 1+V 3 1+V 3 2+0.024 := fun n => by
    --> n : ℕ
    --> ⊢ ∑ s ∈ range n, ∑ t ∈ range n, W3 B C s t ≤ V 1 0 + V 2 0 + V 3 0 + V 2 1 + V 3 1 + V 3 2 + 24e-3
    have A := fun i j l hl (k : l ≠ i) => el2 F hf b2 h n i j l hl (intE h k)
    --> A : ∀ (i : Fin 4) (j : Fin 3) (l : Fin 4), i.succAbove j = l → l ≠ i → ∀ (g : T4), (∀ (s t a b : ℕ), g s t a b = cof f ψ (i.insertNth a (j.insertNth b ![s, t]))) → ∑ s ∈ range n, ∑ t ∈ range n, Wq B (g s t) ≤ (∫ (x : Cf), ψ x ^ 2 / ‖x l - x i‖) + 4e-3 * ∫ (x : Cf), ψ x ^ 2
    have a1 := A 0 0 1 rfl (by decide) (fun s t a b => C a b s t) (fun s t a b => congrArg (cof f ψ) (by ext i; /-> s t a b : ℕ;  i : Fin (Nat.succ 3)  ⊢ ![a, b, s, t] i = Fin.insertNth 0 a (Fin.insertNth 0 b ![s, t]) i -/ fin_cases i <;> rfl))
    --> a1 : (∑ s ∈ range n, ∑ t ∈ range n, Wq B fun a b => C a b s t) ≤ (∫ (x : Cf), ψ x ^ 2 / ‖x 1 - x 0‖) + 4e-3 * ∫ (x : Cf), ψ x ^ 2
    have a2 := A 0 1 2 rfl (by decide) (fun s t a b => C a s b t) (fun s t a b => congrArg (cof f ψ) (by ext i; /-> s t a b : ℕ;  i : Fin (Nat.succ 3)  ⊢ ![a, s, b, t] i = Fin.insertNth 0 a (Fin.insertNth 1 b ![s, t]) i -/ fin_cases i <;> rfl))
    --> a2 : (∑ s ∈ range n, ∑ t ∈ range n, Wq B fun a b => C a s b t) ≤ (∫ (x : Cf), ψ x ^ 2 / ‖x 2 - x 0‖) + 4e-3 * ∫ (x : Cf), ψ x ^ 2
    have a3 := A 0 2 3 rfl (by decide) (fun s t a b => C a s t b) (fun s t a b => congrArg (cof f ψ) (by ext i; /-> s t a b : ℕ;  i : Fin (Nat.succ 3)  ⊢ ![a, s, t, b] i = Fin.insertNth 0 a (Fin.insertNth 2 b ![s, t]) i -/ fin_cases i <;> rfl))
    --> a3 : (∑ s ∈ range n, ∑ t ∈ range n, Wq B fun a b => C a s t b) ≤ (∫ (x : Cf), ψ x ^ 2 / ‖x 3 - x 0‖) + 4e-3 * ∫ (x : Cf), ψ x ^ 2
    have a4 := A 1 1 2 rfl (by decide) (fun s t a b => C s a b t) (fun s t a b => congrArg (cof f ψ) (by ext i; /-> s t a b : ℕ;  i : Fin (Nat.succ 3)  ⊢ ![s, a, b, t] i = Fin.insertNth 1 a (Fin.insertNth 1 b ![s, t]) i -/ fin_cases i <;> rfl))
    --> a4 : (∑ s ∈ range n, ∑ t ∈ range n, Wq B fun a b => C s a b t) ≤ (∫ (x : Cf), ψ x ^ 2 / ‖x 2 - x 1‖) + 4e-3 * ∫ (x : Cf), ψ x ^ 2
    have a5 := A 1 2 3 rfl (by decide) (fun s t a b => C s a t b) (fun s t a b => congrArg (cof f ψ) (by ext i; /-> s t a b : ℕ;  i : Fin (Nat.succ 3)  ⊢ ![s, a, t, b] i = Fin.insertNth 1 a (Fin.insertNth 2 b ![s, t]) i -/ fin_cases i <;> rfl))
    --> a5 : (∑ s ∈ range n, ∑ t ∈ range n, Wq B fun a b => C s a t b) ≤ (∫ (x : Cf), ψ x ^ 2 / ‖x 3 - x 1‖) + 4e-3 * ∫ (x : Cf), ψ x ^ 2
    have a6 := A 2 2 3 rfl (by decide) (fun s t a b => C s t a b) (fun s t a b => congrArg (cof f ψ) (by ext i; /-> s t a b : ℕ;  i : Fin (Nat.succ 3)  ⊢ ![s, t, a, b] i = Fin.insertNth 2 a (Fin.insertNth 2 b ![s, t]) i -/ fin_cases i <;> rfl))
    --> a6 : (∑ s ∈ range n, ∑ t ∈ range n, Wq B fun a b => C s t a b) ≤ (∫ (x : Cf), ψ x ^ 2 / ‖x 3 - x 2‖) + 4e-3 * ∫ (x : Cf), ψ x ^ 2
    have e1 := fun s t => Wqn B fun a b => hC.2 a s b t
    --> e1 : ∀ (s t : ℕ), (Wq B fun a => C a s t) = Wq B fun a b => C a s b t
    have e2 := fun s t => Wqn B fun a b => hC.1 a s b t
    --> e2 : ∀ (s t : ℕ), (Wq B fun a b => C s a b t) = Wq B fun a b => C a s b t
    have e3 := fun s t => Wqn B fun a b => hC.1 a s t b
    --> e3 : ∀ (s t : ℕ), (Wq B fun a => C s a t) = Wq B fun a => C a s t
    simp only [e1, e2, e3] at a3 a4 a5
    --> a3 : (∑ x ∈ range n, ∑ x_1 ∈ range n, Wq B fun a b => C a x b x_1) ≤ …
    --> a4 : (∑ x ∈ range n, ∑ x_1 ∈ range n, Wq B fun a b => C a x b x_1) ≤ …
    --> a5 : (∑ x ∈ range n, ∑ x_1 ∈ range n, Wq B fun a b => C a x b x_1) ≤ …
    simp only [W3, sum_add_distrib, ← mul_sum, V]; linarith
  let q : ℕ×ℕ×ℕ×ℕ ≃ (Fin 4 → ℕ) := ⟨fun p => ![p.1,p.2.1,p.2.2.1,p.2.2.2], fun a => (a 0,a 1,a 2,a 3), fun _ => rfl, fun a => by ext i; /-> a : Fin 4 → ℕ;  i : Fin (Nat.succ 3)  ⊢ (fun p => ![p.1, p.2.1, p.2.2.1, p.2.2.2]) ((fun a => (a 0, a 1, a 2, a 3)) a) i = a i -/ fin_cases i <;> rfl⟩
  have H := q.hasSum_iff.2 ((hasSum_sum (s := univ) fun i _ => hu i).sub ((pars hf h).mul_left (4*3.98+(EL-10+0.024))))
  --> H : HasSum ((fun b => ∑ i, lv (lev (min (b i) m)) * cof f ψ b ^ 2 - (4 * 3.98 + (EL - 10 + 24e-3)) * cof f ψ b ^ 2) ∘ ⇑q) (∑ i, u i - (4 * 3.98 + (EL - 10 + 24e-3)) * ∫ (x : Fin 4 → E3), ψ x ^ 2)
  have T : Tendsto (fun n => range n ×ˢ range n ×ˢ range n ×ˢ range n) atTop atTop := tendsto_atTop_finset_of_monotone (fun a b h x => by simp only [mem_product, mem_range]; /-> a b : ℕ;  h : a ≤ b;  x : ℕ × ℕ × ℕ × ℕ  ⊢ x.1 < a ∧ x.2.1 < a ∧ x.2.2.1 < a ∧ x.2.2.2 < a → x.1 < b ∧ x.2.1 < b ∧ x.2.2.1 < b ∧ x.2.2.2 < b -/ omega)
    fun x => ⟨x.1+x.2.1+x.2.2.1+x.2.2.2+1, by simp only [mem_product, mem_range]; /-> x : ℕ × ℕ × ℕ × ℕ  ⊢ x.1 < x.1 + x.2.1 + x.2.2.1 + x.2.2.2 + 1 ∧ x.2.1 < x.1 + x.2.1 + x.2.2.1 + x.2.2.2 + 1 ∧ x.2.2.1 < x.1 + x.2.1 + x.2.2.1 + x.2.2.2 + 1 ∧ x.2.2.2 < x.1 + x.2.1 + x.2.2.1 + x.2.2.2 + 1 -/ omega⟩
  have L := ge_of_tendsto (b := 0) ((Tendsto.comp H T).add_const (V 1 0+V 2 0+V 3 0+V 2 1+V 3 1+V 3 2+0.024)) ((eventually_ge_atTop m).mono fun n hn => (ghost F b1 hC n hn).trans (add_le_add (le_of_eq (by
    --> n : ℕ;  hn : m ≤ n
    --> ⊢ (S4 n fun a b c d => e4 (min a m) (min b m) (min c m) (min d m) * C a b c d ^ 2) = ((fun s => ∑ b ∈ s, ((fun b => ∑ i, lv (lev (min (b i) m)) * cof f ψ b ^ 2 - (4 * 3.98 + (EL - 10 + 24e-3)) * cof f ψ b ^ 2) ∘ ⇑q) b) ∘ fun n => range n ×ˢ range n ×ˢ range n ×ˢ range n) n
    have hq : ∀ a b c d, q (a,b,c,d) = ![a,b,c,d] := fun _ _ _ _ => rfl
    simp only [Function.comp, sum_product, S4]; congr! 4; simp [hq, C, Fin.sum_univ_four, e4, en, ev]; ring)) (W n)))
  --> L : 0 ≤ (∑ i, u i - (4 * 3.98 + (EL - 10 + 24e-3)) * ∫ (x : Fin 4 → E3), ψ x ^ 2) + (V 1 0 + V 2 0 + V 3 0 + V 2 1 + V 3 1 + V 3 2 + 24e-3)
  have p := fun i j (k : i ≠ j) => HI.of (intE h k)
  --> p : ∀ (i j : Fin 4), i ≠ j → HI (fun x => ψ x ^ 2 / ‖x i - x j‖) (∫ (x : Cf), ψ x ^ 2 / ‖x i - x j‖)
  have E := ((HI.sum univ fun i _ => hv i).add ((((((p 1 0 (by decide)).add (p 2 0 (by decide))).add (p 3 0 (by decide))).add (p 2 1 (by decide))).add (p 3 1 (by decide))).add (p 3 2 (by decide)))).add (h.sq.mul (10-4*3.98))
  rw [Particles.energy, (E.cg (fun x => ?_) rfl).2]
  --> ⊢ EL ≤ ∑ i, v i + ((((((∫ (x : Cf), ψ x ^ 2 / ‖x 1 - x 0‖) + ∫ (x : Cf), ψ x ^ 2 / ‖x 2 - x 0‖) + ∫ (x : Cf), ψ x ^ 2 / ‖x 3 - x 0‖) + ∫ (x : Cf), ψ x ^ 2 / ‖x 2 - x 1‖) + ∫ (x : Cf), ψ x ^ 2 / ‖x 3 - x 1‖) + ∫ (x : Cf), ψ x ^ 2 / ‖x 3 - x 2‖) + (10 - 4 * 3.98) * ∫ (x : Fin 4 → E3), ψ x ^ 2
  · rw [N] at L ⊢; simp only [V] at L; /-> L : 0 ≤ ∑ i, u i - (4 * 3.98 + (EL - 10 + 24e-3)) * 1 + (((((((∫ (x : Cf), ψ x ^ 2 / ‖x 1 - x 0‖) + ∫ (x : Cf), ψ x ^ 2 / ‖x 2 - x 0‖) + ∫ (x : Cf), ψ x ^ 2 / ‖x 3 - x 0‖) + ∫ (x : Cf), ψ x ^ 2 / ‖x 2 - x 1‖) + ∫ (x : Cf), ψ x ^ 2 / ‖x 3 - x 1‖) + ∫ (x : Cf), ψ x ^ 2 / ‖x 3 - x 2‖) + 24e-3)  ⊢ EL ≤ … + (10 - 4 * 3.98) * 1 -/ linarith [sum_le_sum (s := univ) fun i _ => uv i]
  --> x : Cf
  --> ⊢ kinetic (molecule 4 2 nuclei).mass ψ x + (molecule 4 2 nuclei).potential x * ψ x ^ 2 = ∑ i, (1 / 2 * ∑ k, pd ψ i k x ^ 2 - 7 * (ψ x ^ 2 / ‖x i - nuc 0‖) - 3 * (ψ x ^ 2 / ‖x i - nuc 1‖) + 3.98 * ψ x ^ 2) + (ψ x ^ 2 / ‖x 1 - x 0‖ + ψ x ^ 2 / ‖x 2 - x 0‖ + ψ x ^ 2 / ‖x 3 - x 0‖ + ψ x ^ 2 / ‖x 2 - x 1‖ + ψ x ^ 2 / ‖x 3 - x 1‖ + ψ x ^ 2 / ‖x 3 - x 2‖) + (10 - 4 * 3.98) * ψ x ^ 2
  · rw [pote]; simp [kinetic, molecule, pd, Fin.sum_univ_four, Fin.sum_univ_three, Vp]; ring
theorem main0 (F : Facts) : Claim EL ∧ ¬Claim EU := by
  obtain ⟨ψ, a, b⟩ := upper F
  --> ψ : (Fin 4 → Space) → ℝ;  a : (molecule 4 2 nuclei).IsState ψ
  --> b : (molecule 4 2 nuclei).energy ψ < EU
  have L : ∀ e ∈ (molecule 4 2 nuclei).energy '' {ψ | (molecule 4 2 nuclei).IsState ψ}, EL ≤ e := by rintro _ ⟨φ, h, rfl⟩; /-> φ : (Fin 4 → Space) → ℝ;  h : φ ∈ {ψ | (molecule 4 2 nuclei).IsState ψ}  ⊢ EL ≤ (molecule 4 2 nuclei).energy φ -/ exact lower F h
  exact ⟨le_csInf ⟨_, ψ, a, rfl⟩ L, not_le.2 ((csInf_le ⟨_, L⟩ ⟨ψ, a, rfl⟩).trans_lt b)⟩

theorem main : Facts → Claim (-49.947729) ∧ ¬Claim (-49.925821) :=
  fun F => by simpa only [EL, EU] using main0 F
```
